# BeHO far from a surface: bounds proved in Lean

## Problem

I want rigorous lower and upper bounds on the energy of interaction between a distant surface and the radical BeHO (SMILES [BeH][O]), in hartree. A perfect conductor fills the half-space z ≤ 0, where the wave function vanishes, and the lowest nucleus is at z = 15 bohr. Each charge q has an instantaneous mirror image of charge −q, and the energy includes half of the Coulomb energy between all the charges and all the images. The interaction is the lowest energy with the surface minus that without it. Otherwise the Hamiltonian is the nonrelativistic Coulomb one, with fixed point nuclei, and the energy includes their repulsion. The Lean file below gives their positions in bohr.

## Result

The exact value is between -5.868575 and 5.1082.

## The claim in Lean 4

```lean
import Mathlib

open MeasureTheory

abbrev Space := EuclideanSpace ℝ (Fin 3)

/-- `N` quantum particles: their masses, their potential energy, and a condition on their wave function. -/
structure Particles (N : ℕ) where
  mass : Fin N → ℝ
  potential : (Fin N → Space) → ℝ
  Allowed : ((Fin N → Space) → ℝ) → Prop

def Particles.IsState {N : ℕ} (S : Particles N) (ψ : (Fin N → Space) → ℝ) : Prop :=
  ContDiff ℝ (⊤ : ℕ∞) ψ ∧ HasCompactSupport ψ ∧ S.Allowed ψ ∧ ∫ x, ψ x ^ 2 = 1

noncomputable def kinetic {N : ℕ} (mass : Fin N → ℝ) (ψ : (Fin N → Space) → ℝ)
    (x : Fin N → Space) : ℝ :=
  ∑ i, ∑ k, fderiv ℝ ψ x (Pi.single i (EuclideanSpace.single k 1)) ^ 2 / (2 * mass i)

noncomputable def Particles.energy {N : ℕ} (S : Particles N) (ψ : (Fin N → Space) → ℝ) : ℝ :=
  ∫ x, (kinetic S.mass ψ x + S.potential x * ψ x ^ 2)

noncomputable def Particles.groundEnergy {N : ℕ} (S : Particles N) : ℝ :=
  sInf (S.energy '' {ψ | S.IsState ψ})

/-- The Pauli principle for electrons, of which the first `up` have spin up and the rest spin down. -/
def Pauli {N : ℕ} (up : ℕ) (ψ : (Fin N → Space) → ℝ) : Prop :=
  ∀ i j : Fin N, i ≠ j → (i.val < up ↔ j.val < up) → ∀ x, ψ (x ∘ Equiv.swap i j) = -ψ x

/-- The Coulomb energy of electrons at `x`, among nuclei given as (charge, position). -/
noncomputable def coulomb {N : ℕ} (nuclei : List (ℝ × Space)) (x : Fin N → Space) : ℝ :=
  ∑ i, ((∑ j ∈ Finset.Iio i, 1 / ‖x i - x j‖) - (nuclei.map fun n => n.1 / ‖x i - n.2‖).sum)

/-- The Coulomb repulsion of the nuclei, with each pair counted once. -/
noncomputable def nuclearRepulsion : List (ℝ × Space) → ℝ
  | [] => 0
  | n :: rest => (rest.map fun m => n.1 * m.1 / ‖n.2 - m.2‖).sum + nuclearRepulsion rest

/-- `N` electrons, `up` of them with spin up, among fixed nuclei. -/
noncomputable def molecule (N up : ℕ) (nuclei : List (ℝ × Space)) : Particles N where
  mass _ := 1
  potential x := coulomb nuclei x + nuclearRepulsion nuclei
  Allowed := Pauli up

/-- The same particles, with a further condition on their wave function. -/
def Particles.restrict {N : ℕ} (S : Particles N) (P : ((Fin N → Space) → ℝ) → Prop) : Particles N :=
  { S with Allowed := fun ψ => S.Allowed ψ ∧ P ψ }

/-- The same particles, with `V` added to their potential energy. -/
def Particles.perturb {N : ℕ} (S : Particles N) (V : (Fin N → Space) → ℝ) : Particles N :=
  { S with potential := fun x => S.potential x + V x }

/-- The energy levels, by the min-max principle. They are counted from 0, with multiplicity. -/
noncomputable def Particles.level {N : ℕ} (S : Particles N) (k : ℕ) : ℝ :=
  sInf {E | ∃ ψ : Fin (k + 1) → (Fin N → Space) → ℝ, ∀ c : Fin (k + 1) → ℝ, ∑ a, c a ^ 2 = 1 →
    S.IsState (∑ a, c a • ψ a) ∧ S.energy (∑ a, c a • ψ a) ≤ E}

noncomputable def mean {N : ℕ} (f ψ : (Fin N → Space) → ℝ) : ℝ :=
  ∫ x, f x * ψ x ^ 2

/-- The value of `A` in the ground state, or its least value if there are several: the lower limit of
`A ψ` as the energy of `ψ` tends to the lowest. -/
noncomputable def Particles.groundValue {N : ℕ} (S : Particles N) (A : ((Fin N → Space) → ℝ) → ℝ) : ℝ :=
  sSup {a | ∃ ε > 0, ∀ ψ, S.IsState ψ → S.energy ψ ≤ S.groundEnergy + ε → a ≤ A ψ}

/-- The same particles, kept inside `region` by a hard wall. -/
def Particles.confine {N : ℕ} (S : Particles N) (region : Set Space) : Particles N :=
  S.restrict fun ψ => ∀ x, ψ x ≠ 0 → ∀ i, x i ∈ region

/-- The energy of the nuclei, and of electrons at `x`, with their images in a conductor that fills z ≤ 0. -/
noncomputable def imageEnergy {N : ℕ} (nuclei : List (ℝ × Space)) (x : Fin N → Space) : ℝ :=
  let charges : List (ℝ × Space) := nuclei ++ List.ofFn fun i => (-1, x i)
  (charges.map fun a =>
    (charges.map fun b => a.1 * -b.1 / ‖a.2 - !₂[b.2 0, b.2 1, -b.2 2]‖).sum).sum / 2

/-- `molecule` above a surface that its electrons can't enter. The images are `κ` times a conductor's. -/
noncomputable def aboveSurface (κ : ℝ) (N up : ℕ) (nuclei : List (ℝ × Space)) : Particles N :=
  ((molecule N up nuclei).perturb fun x => κ * imageEnergy nuclei x).confine {r | 0 < r 2}

noncomputable def nuclei : List (ℝ × Space) :=
  [(4, !₂[1.533, 0, 15]), (8, !₂[-1.27, 0, 15]), (1, !₂[4.026, 0, 15])]

noncomputable def quantity : ℝ :=
  (aboveSurface 1 13 7 nuclei).groundEnergy - (molecule 13 7 nuclei).groundEnergy

def Claim (bound : ℝ) : Prop :=
  bound ≤ quantity
```

## Numerical facts

These assertions were checked in ball arithmetic. The proof assumes them, as the proposition `Facts` about exact real numbers, with their definitions in the namespace `Numerics`. A body of `...` stands for an array in the certificate.

```python
def P(L: Real, a: Real, b: Real, z: Real) -> Real:
    return pi/L*z/2+a*sin(pi/L*z)+b*sin(2*(pi/L*z))
def D(L: Real, a: Real, b: Real, z: Real) -> Real:
    return pi/L*(0.5+a*cos(pi/L*z)+2*b*cos(2*(pi/L*z)))
def fu(t: Real, p: Real, d: Real) -> Real:
    return (abs(d)+0.00002)**2/2+13*((1-(sin(p)**2-0.00004))/(15-(t+0.000002)))+13*((abs(sin(p))+0.00002)**2/(15+t))-max(0,sin(p)**2-0.00004)/(t+0.000002)/4+13/(15+(30-(t+0.000002)))-1/(30-t)/4
def fl(t: Real, p: Real, d: Real) -> Real:
    s = (abs(sin(p))+0.00002)**2
    c = 1-(sin(p)**2-0.00004)
    return (abs(d)+0.00002)**2/2+13*max(0,c/(15-(t+0.000002))-1/(15+(t+0.000002)))+(3*s**2+s/4)/max(t,0.000002)+0.00003+c/32
def ni(a: Real, b: Real) -> Real:
    return 1/sqrt((a-b)**2+900)/2
def nj(a: Real) -> Real:
    return 4*ni(a,1.533)+8*ni(a,-1.27)+ni(a,4.026)
assert abs(4*nj(1.533)+8*nj(-1.27)+nj(4.026)-2.80752)<=0.00001
assert all(fu(real(i)*0.000002,P(4.8182,-0.165487,0.094875,real(i)*0.000002),D(4.8182,-0.165487,0.094875,real(i)*0.000002))<=1.2178 for i in range(2409102))
assert all(fl(real(i)*0.000002,P(14.9,0.203772,0.146388,real(i)*0.000002),D(14.9,0.203772,0.146388,real(i)*0.000002))<=0.235465 for i in range(7450002))
```

## Proof

Comments that start with `-->` or `/->` are Lean's own output: what is new in the first goal and its hypotheses before the next tactic, apart from very long entries. In them, … is a subterm that hasn't changed since that goal or hypothesis was last shown.

```lean
noncomputable section
open Finset
abbrev I := Fin 13
abbrev X := I  →  Space
def ee (i:I) (k:Fin 3) : X := Pi.single i (EuclideanSpace.single k 1)
def T (f:X → ℝ) (i:I) (x:X) : ℝ := ∑ k, fderiv ℝ f x (ee i k)^2/2
structure Sm (f:X → ℝ) : Prop where
  s : ContDiff ℝ (⊤:ℕ∞) f
  k : HasCompactSupport f
variable {f:X → ℝ}
lemma Sm.d (h:Sm f) (x) : HasFDerivAt f (fderiv ℝ f x) x := (h.s.differentiable (by simp) x).hasFDerivAt
lemma Sm.l (h:Sm f) (x v:X) : HasDerivAt (fun t:ℝ=>f (x+t•v)) (fderiv ℝ f x v) 0 := (h.d x).hasLineDerivAt v
lemma Sm.m (h:Sm f) : MemLp f 2 := h.s.continuous.memLp_of_hasCompactSupport h.k
lemma Sm.dc (h:Sm f) (v) : Continuous (fun x=>fderiv ℝ f x v) := (h.s.continuous_fderiv (by simp)).clm_apply continuous_const
lemma Sm.dm (h:Sm f) (v) : MemLp (fun x=>fderiv ℝ f x v) 2 := (h.dc v).memLp_of_hasCompactSupport (h.k.fderiv_apply ℝ v)
lemma Sm.t (h:Sm f) (i) : Integrable (T f i) := integrable_finset_sum _ fun _ _=>(h.dm _).integrable_sq.div_const _
def Pos (f:X → ℝ) := Integrable f ∧ 0 ≤ ∫ x,f x
lemma Pos.add {g} (h:Pos f) (k:Pos g) : Pos fun x=>f x+g x := ⟨h.1.add k.1,by rw [integral_add h.1 k.1];/-> ⊢ 0 ≤ (∫ (a : X), f a) + ∫ (a : X), g a -/ exact add_nonneg h.2 k.2⟩
lemma Pos.mul (h:Pos f) {c:ℝ} (k:0 ≤ c) : Pos fun x=>c*f x := ⟨h.1.const_mul c,by rw [integral_const_mul];exact mul_nonneg k h.2⟩
lemma Pos.mono {g} (h:Pos f) (k:Integrable g) (l:∀x,f x ≤ g x) : Pos g := ⟨k,h.2.trans (integral_mono h.1 k l)⟩
lemma psum {J} [Fintype J] {g:J → X → ℝ} (h:∀i,Pos (g i)) : Pos fun x=>∑ i,g i x :=
  ⟨integrable_finset_sum _ fun i _=>(h i).1,by rw [integral_finset_sum _ fun i _=>(h i).1];/-> ⊢ 0 ≤ ∑ i, ∫ (a : X), g i a -/ exact sum_nonneg fun i _=>(h i).2⟩
structure CV (D:X → X) : Prop where
  s : ContDiff ℝ (⊤:ℕ∞) D
  k : ∀f:X → ℝ,HasCompactSupport f → HasCompactSupport fun x=>f (D x)
  i : ∀f:X → ℝ,Integrable (fun x=>f (D x)) ↔ Integrable f
  c : ∃c:ℝ,0<c ∧ ∀f:X → ℝ,∫ x,f (D x)=c*∫ x,f x
lemma CV.sm {D} (h:CV D) (k:Sm f) : Sm fun x=>f (D x) := ⟨k.s.comp h.s,h.k _ k.k⟩
lemma cv (L:X→ₗ[ℝ]X) (h:Function.Injective L) (b:X) : CV fun x=>L x+b := by
  let e := (LinearEquiv.ofInjectiveEndo L h).toContinuousLinearEquiv
  have d : LinearMap.det L≠0 := e.toLinearEquiv.isUnit_det'.ne_zero
  have m := Measure.map_linearMap_addHaar_eq_smul_addHaar (volume:Measure X) d
  --> m : Measure.map (⇑L) volume = ENNReal.ofReal |(LinearMap.det L)⁻¹| • volume
  have em : MeasurableEmbedding L := e.toHomeomorph.measurableEmbedding
  refine ⟨e.contDiff.add contDiff_const,fun f k=>k.comp_homeomorph (e.toHomeomorph.trans (Homeomorph.addRight b)),fun f=>?_,|(LinearMap.det L)⁻¹|,by positivity,fun f=>?_⟩
  --> f : X → ℝ  ⊢ Integrable (fun x => f (L x + b)) volume ↔ Integrable f volume
  · refine (em.integrable_map_iff (g:=fun x=>f (x+b))).symm.trans ?_
    --> ⊢ Integrable (fun x => f (x + b)) (Measure.map (⇑L) volume) ↔ Integrable f volume
    rw [m,integrable_smul_measure (by simpa using d) ENNReal.ofReal_ne_top]
    --> ⊢ Integrable (fun x => f (x + b)) volume ↔ Integrable f volume
    exact (measurePreserving_add_right volume b).integrable_comp_emb (Homeomorph.addRight b).measurableEmbedding
  --> f : X → ℝ  ⊢ ∫ (x : X), f (L x + b) = |(LinearMap.det L)⁻¹| * ∫ (x : X), f x
  · rw [←em.integral_map (fun x=>f (x+b)),m,integral_smul_measure,integral_add_right_eq_self,ENNReal.toReal_ofReal (abs_nonneg _)];/-> ⊢ |(LinearMap.det L)⁻¹| • ∫ (x : X), f x ∂volume = |(LinearMap.det L)⁻¹| * ∫ (x : X), f x -/ rfl
lemma Sm.ch (h:Sm f) (L:X→ₗ[ℝ]X) (b x v:X) : fderiv ℝ (fun x=>f (L x+b)) x v=fderiv ℝ f (L x+b) (L v) :=
  congrArg (· v) ((h.d _).comp x (L.toContinuousLinearMap.hasFDerivAt.add_const b)).fderiv
lemma ci0 (c:Continuous f) (k:HasCompactSupport f) (i:I) : Integrable fun x=>1/‖x i‖*f x := by
  obtain ⟨R,_,r⟩ := k.isBounded.exists_pos_norm_lt
  --> R : ℝ;  left✝ : R > 0;  r : ∀ x ∈ tsupport f, ‖x‖ < R
  have a : IntegrableOn (fun y:Space=>1/‖y‖) (Metric.ball 0 R) := by
    apply integrableOn_ball_of_norm_le_rpow (C:=1) (α:=1) (by simp) (by simp)
    --> ⊢ ∀ᵐ (x : Space) ∂volume.restrict (Metric.ball 0 R), ‖1 / ‖x‖‖ ≤ 1 * ‖x‖ ^ (-1)
    · simp [Real.rpow_neg_one]
    --> ⊢ AEStronglyMeasurable (fun y => 1 / ‖y‖) volume
    · exact Measurable.aestronglyMeasurable (by fun_prop)
  have b (j:I) : Integrable ((Metric.ball (0:Space) R).indicator fun y=>if j=i then 1/‖y‖ else 1) := by
    rw [integrable_indicator_iff measurableSet_ball]
    --> ⊢ IntegrableOn (fun y => if j = i then 1 / ‖y‖ else 1) (Metric.ball 0 R) volume
    split_ifs
    --> h✝ : j = i  ⊢ IntegrableOn (fun y => 1 / ‖y‖) (Metric.ball 0 R) volume
    exacts [a,integrableOn_const measure_ball_lt_top.ne]
  obtain ⟨C,l⟩ := k.exists_bound_of_continuous c
  --> C : ℝ;  l : ∀ (x : X), ‖f x‖ ≤ C
  refine ((Integrable.fintype_prod b).mul_bdd c.aestronglyMeasurable (ae_of_all _ l)).congr (ae_of_all _ fun x=>?_)
  --> x : I → Space
  --> ⊢ (fun x => (∏ i_1, (Metric.ball 0 R).indicator (fun y => if i_1 = i then 1 / ‖y‖ else 1) (x i_1)) * f x) x = (fun x => 1 / ‖x i‖ * f x) x
  by_cases z:f x=0
  --> z : f x = 0
  · simp [z]
  --> z : ¬f x = 0
  have (j:I) : ‖x j‖ < R := (norm_le_pi_norm x j).trans_lt (r x (subset_tsupport _ z))
  simp [Set.indicator,this]
lemma Sm.ci (h:Sm f) {D} (d:CV D) (g:X → Space) (i) (e:∀x,g (D x)=x i) : Integrable fun x=>1/‖g x‖*f x^2 := by
  rw [←d.i];simp only [e,sq]
  --> ⊢ Integrable (fun x => 1 / ‖x i‖ * (f (D x) * f (D x))) volume
  have s:=d.sm h
  --> s : Sm fun x => f (D x)
  exact ci0 (s.s.continuous.mul s.s.continuous) s.k.mul_left i
lemma Sm.c1 (h:Sm f) (i) (c:Space) : Integrable fun x=>1/‖x i-c‖*f x^2 :=
  h.ci (cv .id Function.injective_id fun _=>c) _ i (by simp)
lemma Sm.c2 (h:Sm f) (i j) (n:j≠i) : Integrable fun x=>1/‖x i-x j‖*f x^2 := by
  refine h.ci (cv (.id+(LinearMap.single ℝ (fun _:I=>Space) i).comp (.proj j)) ?_ 0) _ i (by simp [n])
  --> ⊢ Function.Injective ⇑(LinearMap.id + LinearMap.single ℝ (fun x => Space) i ∘ₗ LinearMap.proj j)
  intro x y e
  --> x y : X
  --> e : (LinearMap.id + LinearMap.single ℝ (fun x => Space) i ∘ₗ LinearMap.proj j) x = (LinearMap.id + LinearMap.single ℝ (fun x => Space) i ∘ₗ LinearMap.proj j) y
  --> ⊢ x = y
  have : x j=y j := by simpa [n] using congrFun e j
  simpa [this] using e
lemma hardy (h:Sm f) (i) (w:∀x,f x≠0 → 0<x i 2) : Integrable (fun x=>1/x i 2*f x^2) ∧ Pos fun x=>T f i x-(1/x i 2/4-1/32)*f x^2 := by
  have w0 (x:X) (e:x i 2=0) : f x=0 := by by_contra n;/-> n : ¬f x = 0  ⊢ False -/ exact (w x n).ne' e
  let d x := fderiv ℝ f x (ee i 2)
  let u (x:X) := if x i 2=0 then d x else f x/x i 2
  obtain ⟨C,l⟩ := h.s.lipschitzWith_of_hasCompactSupport h.k (by simp)
  --> C : NNReal;  l : LipschitzWith C f
  have uk : HasCompactSupport u := HasCompactSupport.intro h.k fun x n=>by
    --> x : X;  n : x ∉ tsupport f  ⊢ u x = 0
    simp [u,d,image_eq_zero_of_notMem_tsupport n,fderiv_of_notMem_tsupport ℝ n]
  have um : Measurable u := Measurable.ite (measurableSet_eq_fun (by fun_prop) measurable_const) (h.dc _).measurable (h.s.continuous.measurable.div (by fun_prop))
  have ub (x) : ‖u x‖ ≤ C*‖ee i 2‖ := by
    unfold u;split_ifs with z
    --> z : (x i).ofLp 2 = 0  ⊢ ‖d x‖ ≤ ↑C * ‖ee i 2‖
    · exact (fderiv ℝ f x).le_of_opNorm_le (norm_fderiv_le_of_lipschitz ℝ l) _
    --> z : ¬(x i).ofLp 2 = 0  ⊢ ‖f x / (x i).ofLp 2‖ ≤ ↑C * ‖ee i 2‖
    have := l.norm_sub_le x (x-x i 2•ee i 2)
    --> this : ‖f x - f (x - (x i).ofLp 2 • ee i 2)‖ ≤ ↑C * ‖x - (x - (x i).ofLp 2 • ee i 2)‖
    rw [w0 (x-_) (by simp [ee]),sub_zero,sub_sub_cancel,norm_smul] at this
    --> this : ‖f x‖ ≤ ↑C * (‖(x i).ofLp 2‖ * ‖ee i 2‖)
    rw [norm_div,div_le_iff₀ (norm_pos_iff.2 z)];/-> ⊢ ‖f x‖ ≤ ↑C * ‖ee i 2‖ * ‖(x i).ofLp 2‖ -/ linarith
  have m : MemLp u 2 := by apply uk.memLp_of_bound <;> first | exact um.aestronglyMeasurable | exact ae_of_all _ ub
  have e (x:X) : 1/x i 2*f x^2=f x*u x := by
    unfold u;split_ifs with z
    --> z : (x i).ofLp 2 = 0  ⊢ 1 / (x i).ofLp 2 * f x ^ 2 = f x * d x
    · simp [w0 x z]
    --> z : ¬(x i).ofLp 2 = 0  ⊢ 1 / (x i).ofLp 2 * f x ^ 2 = f x * (f x / (x i).ofLp 2)
    ring
  have a : Integrable (fun x=>1/x i 2*f x^2) := by simp only [e];/-> ⊢ Integrable (fun x => f x * u x) volume -/ exact h.m.integrable_mul m
  have D (x:X) : HasDerivAt (fun t:ℝ=>1/(x i 2+t)*f (x+t•ee i 2)^2) (2*(u x*d x)-u x^2) 0 := by
    by_cases z:x i 2=0
    --> z : (x i).ofLp 2 = 0
    · rw [hasDerivAt_iff_tendsto_slope_zero]
      --> ⊢ Filter.Tendsto (fun t => t⁻¹ • (1 / ((x i).ofLp 2 + (0 + t)) * f (x + (0 + t) • ee i 2) ^ 2 - 1 / ((x i).ofLp 2 + 0) * f (x + 0 • ee i 2) ^ 2)) (nhdsWithin 0 {0}ᶜ) (nhds (2 * (u x * d x) - u x ^ 2))
      convert (h.l x (ee i 2)).tendsto_slope_zero.pow 2 using 2 <;> simp [u,d,z,w0 x z] <;> ring
    --> z : ¬(x i).ofLp 2 = 0
    · refine (((hasDerivAt_const (0:ℝ) (1:ℝ)).fun_div ((hasDerivAt_id' (0:ℝ)).const_add (x i 2)) (by simpa)).fun_mul ((h.l x (ee i 2)).fun_pow 2)).congr_deriv ?_
      --> ⊢ (0 * ((x i).ofLp 2 + 0) - 1 * 1) / ((x i).ofLp 2 + 0) ^ 2 * f (x + 0 • ee i 2) ^ 2 + 1 / ((x i).ofLp 2 + 0) * (↑2 * f (x + 0 • ee i 2) ^ (2 - 1) * (fderiv ℝ f x) (ee i 2)) = 2 * (u x * d x) - u x ^ 2
      simp [u,d,z];/-> ⊢ -1 / (x i).ofLp 2 ^ 2 * f x ^ 2 + ((x i).ofLp 2)⁻¹ * (2 * f x * (fderiv ℝ f x) (ee i 2)) = 2 * (f x / (x i).ofLp 2 * (fderiv ℝ f x) (ee i 2)) - (f x / (x i).ofLp 2) ^ 2 -/ ring
  let G x := 2*(u x*d x)-u x^2-f x*d x/2
  have g : Integrable G := (((m.integrable_mul (h.dm _)).const_mul 2).sub m.integrable_sq).sub ((h.m.integrable_mul (h.dm _)).div_const 2)
  have Z := integral_bilinear_hasLineDerivAt_right_eq_neg_left_of_integrable (μ:=volume) (B:=ContinuousLinearMap.mul ℝ ℝ) (f:=fun _:X=>1) (f':=fun _=>0) (g:=fun x=>1/x i 2*f x^2-f x^2/4) (g':=G) (v:=ee i 2) (by simp) (by simpa using g) (by simpa using a.sub' (h.m.integrable_sq.div_const 4)) (by intros;exact hasDerivAt_const _ _) (by
    --> ⊢ ∀ x ∈ tsupport fun x => 1, HasLineDerivAt ℝ (fun x => 1 / (x i).ofLp 2 * f x ^ 2 - f x ^ 2 / 4) (G x) x (ee i 2)
    intro x _
    --> x : X;  a✝ : x ∈ tsupport fun x => 1
    have k := ((D x).fun_sub (((h.l x (ee i 2)).fun_pow 2).div_const 4)).congr_deriv (g':=G x) (by simp [G,d];/-> ⊢ 2 * f x * (fderiv ℝ f x) (ee i 2) / 4 = f x * (fderiv ℝ f x) (ee i 2) / 2 -/ ring)
    --> k : HasDerivAt (fun i_1 => 1 / ((x i).ofLp 2 + i_1) * f (x + i_1 • ee i 2) ^ 2 - f (x + i_1 • ee i 2) ^ 2 / 4) (G x) 0
    simpa [HasLineDerivAt,ee] using k)
  --> Z : ∫ (x : X), ((ContinuousLinearMap.mul ℝ ℝ) 1) (G x) = -∫ (x : X), ((ContinuousLinearMap.mul ℝ ℝ) 0) (1 / (x i).ofLp 2 * f x ^ 2 - f x ^ 2 / 4)
  have p : Pos G := ⟨g,by simp at Z;/-> Z : ∫ (x : X), G x = 0  ⊢ 0 ≤ ∫ (x : X), G x -/ exact Z.ge⟩
  refine ⟨a,(p.mul (c:=1/2) (by norm_num)).mono ?_ fun x=>?_⟩
  --> ⊢ Integrable (fun x => T f i x - (1 / (x i).ofLp 2 / 4 - 1 / 32) * f x ^ 2) volume
  · exact (((h.t i).sub' (a.div_const 4)).fun_add (h.m.integrable_sq.div_const 32)).congr (ae_of_all _ fun x=>by ring)
  --> x : X  ⊢ 1 / 2 * G x ≤ T f i x - (1 / (x i).ofLp 2 / 4 - 1 / 32) * f x ^ 2
  · simp only [T,Fin.sum_univ_three,G]
    --> ⊢ 1 / 2 * (2 * (u x * d x) - u x ^ 2 - f x * d x / 2) ≤ (fderiv ℝ f x) (ee i 0) ^ 2 / 2 + (fderiv ℝ f x) (ee i 1) ^ 2 / 2 + (fderiv ℝ f x) (ee i 2) ^ 2 / 2 - …
    have := sq_nonneg (d x-u x+f x/4)
    --> this : 0 ≤ (d x - u x + f x / 4) ^ 2
    dsimp only [d] at this ⊢
    --> this : 0 ≤ ((fderiv ℝ f x) (ee i 2) - u x + f x / 4) ^ 2
    --> ⊢ 1 / 2 * (2 * (u x * (fderiv ℝ f x) (ee i 2)) - u x ^ 2 - f x * (fderiv ℝ f x) (ee i 2) / 2) ≤ …
    nlinarith only [this,e x,sq_nonneg (fderiv ℝ f x (ee i 0)),sq_nonneg (fderiv ℝ f x (ee i 1))]
def mi (y:Space) : Space := !₂[y 0,y 1,-y 2]
lemma nm (y:Space) : ‖y‖=√(y 0^2+y 1^2+y 2^2) := by simp [EuclideanSpace.norm_eq,Fin.sum_univ_three]
lemma ms (x y) : ‖x-mi y‖=‖y-mi x‖ := by simp [nm,mi];congr 1;/-> ⊢ (x.ofLp 0 - y.ofLp 0) ^ 2 + (x.ofLp 1 - y.ofLp 1) ^ 2 + (x.ofLp 2 + y.ofLp 2) ^ 2 = (y.ofLp 0 - x.ofLp 0) ^ 2 + (y.ofLp 1 - x.ofLp 1) ^ 2 + (y.ofLp 2 + x.ofLp 2) ^ 2 -/ ring
lemma zn (y:Space) : |y 2| ≤ ‖y‖ := PiLp.norm_apply_le y 2
lemma iz {y:Space} {r:ℝ} (h:0<r) (k:r ≤ y 2) : 1/‖y‖ ≤ 1/r := one_div_le_one_div_of_le h (k.trans ((le_abs_self _).trans (zn y)))
def nu (a:ℝ) : Space := !₂[a,0,15]
def ns (g:ℝ → ℝ) := 4*g 1.533+8*g (-1.27)+g 4.026
def bi (b:Bool) : ℝ := if b then 1 else 0
def U (κ:Bool) (y:Space) := -ns (fun a=>1/‖y-nu a‖)+bi κ*(ns (fun a=>1/‖y-mi (nu a)‖)-1/y 2/4)
def V (κ:Bool) (x y:Space) := (1/‖x-y‖-bi κ*(1/‖x-mi y‖))/2
def Pot (κ) (p:I → ℝ) (x:X) := ∑ i,(p i*U κ (x i)+∑ j,if j=i then 0 else p i*p j*V κ (x i) (x j))
def ind (A:Finset I) (i:I) : ℝ := if i∈A then 1 else 0
def Q (κ) (E:ℝ) (A:Finset I) (f:X → ℝ) (x:X) := ∑ i∈A,T f i x+(Pot κ (ind A) x-E)*f x^2
def Wall (κ:Bool) (A:Finset I) (f:X → ℝ) := κ=true → ∀i∈A,∀x,f x≠0 → 0<x i 2
def Anti (A:Finset I) (f:X → ℝ) := ∀i∈A,∀j∈A,i≠j → (i.val<7↔j.val<7) → ∀x,f (x∘Equiv.swap i j)= -f x
def Bd (κ E A) := ∀f,Sm f → Wall κ A f → Anti A f → Pos (Q κ E A f)
macro "ic " t:term : tactic => `(tactic| exact Integrable.congr $t (ae_of_all _ fun x=>by simp [U,V,ns,bi] <;> ring))
lemma qi {κ A} (E) (h:Sm f) (w:Wall κ A f) : Integrable (Q κ E A f) := by
  have im (k:κ=true) (i) (a:i∈A) (g:X → Space) (c:Continuous g) (p:∀x,f x≠0 → 0<g x 2) : Integrable fun x=>1/‖x i-mi (g x)‖*f x^2 := by
    have := h.s.continuous
    --> this : Continuous f
    have : Continuous mi := by unfold mi;/-> ⊢ Continuous fun y => !₂[y.ofLp 0, y.ofLp 1, -y.ofLp 2] -/ fun_prop
    refine (hardy h i (w k i a)).1.mono' (Measurable.aestronglyMeasurable (by fun_prop)) (ae_of_all _ fun x=>?_)
    --> x : X  ⊢ ‖1 / ‖x i - mi (g x)‖ * f x ^ 2‖ ≤ 1 / (x i).ofLp 2 * f x ^ 2
    by_cases z:f x=0
    --> z : f x = 0
    · simp [z]
    --> z : ¬f x = 0
    rw [Real.norm_of_nonneg (by positivity)]
    --> ⊢ 1 / ‖x i - mi (g x)‖ * f x ^ 2 ≤ 1 / (x i).ofLp 2 * f x ^ 2
    exact mul_le_mul_of_nonneg_right (iz (w k i a x z) (by simpa [mi] using (p x z).le)) (sq_nonneg _)
  have N (g:ℝ → X → ℝ) (k:∀a,Integrable (g a)) : Integrable fun x=>ns (g · x) := (((k 1.533).const_mul 4).add ((k (-1.27)).const_mul 8)).add (k 4.026)
  refine (integrable_finset_sum _ fun i _=>h.t i).fun_add ?_
  --> ⊢ Integrable (fun i => (Pot κ (ind A) i - E) * f i ^ 2) volume
  simp only [Pot,sub_mul,sum_mul,add_mul]
  --> ⊢ Integrable (fun i => ∑ x, (ind A x * U κ (i x) * f i ^ 2 + ∑ i_1, (if i_1 = x then 0 else ind A x * ind A i_1 * V κ (i x) (i i_1)) * f i ^ 2) - E * f i ^ 2) volume
  refine (integrable_finset_sum _ fun i _=>?_).sub' (h.m.integrable_sq.const_mul E)
  --> i : I;  x✝ : i ∈ univ
  --> ⊢ Integrable (fun a => ind A i * U κ (a i) * f a ^ 2 + ∑ i_1, (if i_1 = i then 0 else ind A i * ind A i_1 * V κ (a i) (a i_1)) * f a ^ 2) volume
  by_cases a:i∈A
  swap
  --> a : i ∉ A
  · simp [ind,a]
  --> a : i ∈ A
  simp only [ind,a,if_true,one_mul]
  --> ⊢ Integrable (fun a => U κ (a i) * f a ^ 2 + ∑ x, (if x = i then 0 else (if x ∈ A then 1 else 0) * V κ (a i) (a x)) * f a ^ 2) volume
  refine Integrable.fun_add ?_ (integrable_finset_sum _ fun j _=>?_)
  --> ⊢ Integrable (fun a => U κ (a i) * f a ^ 2) volume
  · have n := (N _ fun a=>h.c1 i (nu a)).const_mul (-1)
    --> n : Integrable (fun x => -1 * ns fun x_1 => 1 / ‖x i - nu x_1‖ * f x ^ 2) volume
    cases κ
    --> w : Wall false A f;  im : false = true → …  ⊢ Integrable (fun a => U false (a i) * f a ^ 2) volume
    · ic n
    --> w : Wall true A f;  im : true = true → …  ⊢ Integrable (fun a => U true (a i) * f a ^ 2) volume
    ic (n.fun_add (N _ fun b=>im rfl i a (fun _=>nu b) continuous_const (by simp [nu]))).sub' ((hardy h i (w rfl i a)).1.div_const 4)
  --> j : I;  x✝ : j ∈ univ
  --> ⊢ Integrable (fun a => (if j = i then 0 else (if j ∈ A then 1 else 0) * V κ (a i) (a j)) * f a ^ 2) volume
  split_ifs with n b
  --> n : j = i  ⊢ Integrable (fun a => 0 * f a ^ 2) volume
  · simp
  --> n : ¬j = i;  b : j ∈ A  ⊢ Integrable (fun a => 1 * V κ (a i) (a j) * f a ^ 2) volume
  · cases κ
    --> w : Wall false A f;  im : false = true → …
    --> ⊢ Integrable (fun a => 1 * V false (a i) (a j) * f a ^ 2) volume
    · ic (h.c2 i j n).div_const 2
    --> w : Wall true A f;  im : true = true → …
    --> ⊢ Integrable (fun a => 1 * V true (a i) (a j) * f a ^ 2) volume
    ic ((h.c2 i j n).sub' (im rfl i a (· j) (by fun_prop) (w rfl j b))).div_const 2
  --> n : ¬j = i;  b : j ∉ A  ⊢ Integrable (fun a => 0 * V κ (a i) (a j) * f a ^ 2) volume
  · simp
lemma sqs (S:Finset I) (g:I → ℝ) (h:∀i j,g i≠0 → g j≠0 → j=i) : (∑ i∈S,g i)^2=∑ i∈S,g i^2 := by
  simp only [sq,sum_mul_sum]
  --> ⊢ ∑ i ∈ S, ∑ j ∈ S, g i * g j = ∑ x ∈ S, g x * g x
  refine sum_congr rfl fun i a=>sum_eq_single_of_mem i a fun j _ n=>?_
  --> i : I;  a : i ∈ S;  j : I;  x✝ : j ∈ S;  n : j ≠ i  ⊢ g i * g j = 0
  by_contra z;/-> z : ¬g i * g j = 0  ⊢ False -/ exact n (h i j (left_ne_zero_of_mul z) (right_ne_zero_of_mul z))
open Equiv in
lemma asym {κ E A j} (n:j∉A) (B:Bd κ E (insert j A)) (h:Sm f) (w:Wall κ (insert j A) f) (an:Anti A f) (sp:∀i,i≠j → ∀x,f x≠0 → x i 2+1 ≤ x j 2) : Pos (Q κ E (insert j A) f) := by
  let S := (insert j A).filter fun i=>(i.val<7↔j.val<7)
  have mS (i) : i∈S ↔ (i=j∨i∈A)∧(i.val<7↔j.val<7) := by simp only [S,mem_filter,mem_insert]
  let e (i:I) : ℝ := if i=j then 1 else -1
  have e2 (i) : e i^2=1 := by unfold e;/-> ⊢ (if i = j then 1 else -1) ^ 2 = 1 -/ split_ifs <;> norm_num
  let L (i:I) : X→ₗ[ℝ]X := LinearMap.funLeft ℝ Space (swap i j)
  have La (i x k) : L i x k=x (swap i j k) := rfl
  have C (i) : CV (L i) := by simpa using cv (L i) (LinearMap.funLeft_injective_of_surjective _ _ _ (Equiv.surjective _)) 0
  let F x := ∑ i∈S,e i*f (L i x)
  have s : Sm F := ⟨ContDiff.sum fun i _=>contDiff_const.mul ((C i).sm h).s,by
    --> ⊢ HasCompactSupport F
    unfold F;generalize S=J
    --> J : Finset I  ⊢ HasCompactSupport fun x => ∑ i ∈ J, e i * f ((L i) x)
    induction J using Finset.induction with
    --> ⊢ HasCompactSupport fun x => ∑ i ∈ ∅, e i * f ((L i) x)
    | empty => exact HasCompactSupport.zero
    --> i : I;  a : i ∉ J;  b : HasCompactSupport fun x => ∑ i ∈ J, e i * f ((L i) x)
    --> ⊢ HasCompactSupport fun x => ∑ i ∈ insert i J, e i * f ((L i) x)
    | insert i J a b => simp only [sum_insert a];/-> ⊢ HasCompactSupport fun x => e i * f ((L i) x) + ∑ i ∈ J, e i * f ((L i) x) -/ exact (((C i).sm h).k.mul_left (f:=fun _=>e i)).add b⟩
  have mem (i) (a:i∈S) (k) : swap i j k∈insert j A ↔ k∈insert j A := by
    rw [mS] at a;clear * - a;/-> a : (i = j ∨ i ∈ A) ∧ (↑i < 7 ↔ ↑j < 7) -/ grind
  have W : Wall κ (insert j A) F := by
    intro k l a x z
    --> k : κ = true;  l : I;  a : l ∈ insert j A;  x : X;  z : F x ≠ 0  ⊢ 0 < (x l).ofLp 2
    obtain ⟨i,b,c⟩ := exists_ne_zero_of_sum_ne_zero z
    --> i : I;  b : i ∈ S;  c : e i * f ((L i) x) ≠ 0
    simpa [La] using w k _ ((mem i b l).2 a) _ (right_ne_zero_of_mul c)
  have A1 (a) (ha:a∈A) (b) (hb:b∈insert j A) (ab:a≠b) (ss:a.val<7↔b.val<7) (x:X) : F (x∘swap a b)= -F x := by
    unfold F;rw [←sum_neg_distrib]
    --> ⊢ ∑ i ∈ S, e i * f ((L i) (x ∘ ⇑(swap a b))) = ∑ x_1 ∈ S, -(e x_1 * f ((L x_1) x))
    have aj : a≠j := fun e=>n (e ▸ ha)
    refine sum_equiv (swap a b) (fun i=>by simp only [mS];clear * - ha hb ss;grind) fun i hi=>?_
    --> i : I;  hi : i ∈ S
    --> ⊢ e i * f ((L i) (x ∘ ⇑(swap a b))) = -(e ((swap a b) i) * f ((L ((swap a b) i)) x))
    rw [mS] at hi
    --> hi : (i = j ∨ i ∈ A) ∧ (↑i < 7 ↔ ↑j < 7)
    by_cases bj:b=j
    --> bj : b = j
    · subst b
      --> hb : j ∈ insert j A;  ab : a ≠ j;  ss : ↑a < 7 ↔ ↑j < 7
      --> ⊢ e i * f ((L i) (x ∘ ⇑(swap a j))) = -(e ((swap a j) i) * f ((L ((swap a j) i)) x))
      by_cases ij:i=j
      --> ij : i = j
      · subst i
        --> hi : (j = j ∨ j ∈ A) ∧ (↑j < 7 ↔ ↑j < 7)
        --> ⊢ e j * f ((L j) (x ∘ ⇑(swap a j))) = -(e ((swap a j) j) * f ((L ((swap a j) j)) x))
        have : L j (x∘swap a j)=L a x := by funext k;/-> k : I  ⊢ (L j) (x ∘ ⇑(swap a j)) k = (L a) x k -/ simp [La]
        simp [e,aj,this]
      --> ij : ¬i = j
      by_cases ia:i=a
      --> ia : i = a
      · subst i
        --> hi : (a = j ∨ a ∈ A) ∧ (↑a < 7 ↔ ↑j < 7);  ij : ¬a = j
        --> ⊢ e a * f ((L a) (x ∘ ⇑(swap a j))) = -(e ((swap a j) a) * f ((L ((swap a j) a)) x))
        have : L a (x∘swap a j)=L j x := by funext k;/-> k : I  ⊢ (L a) (x ∘ ⇑(swap a j)) k = (L j) x k -/ simp [La]
        simp [e,aj,this]
      --> ia : ¬i = a
      have : L i (x∘swap a j)=L i x∘swap i a := by
        funext k;simp only [La,Function.comp];congr 1;clear * - ij ia aj;/-> k : I  ⊢ (swap a j) ((swap i j) k) = (swap i j) ((swap i a) k) -/ grind
      rw [this,an i (hi.1.resolve_left ij) a ha ia (hi.2.trans ss.symm),swap_apply_of_ne_of_ne ia ij];/-> ⊢ e i * -f ((L i) x) = -(e i * f ((L i) x)) -/ ring
    --> bj : ¬b = j
    have : L i (x∘swap a b)=L (swap a b i) x∘swap a b := by
      funext k;simp only [La,Function.comp];congr 1;clear * - aj bj;/-> k : I  ⊢ (swap a b) ((swap i j) k) = (swap ((swap a b) i) j) ((swap a b) k) -/ grind
    have k : swap a b i=j ↔ i=j := by clear * - aj bj;grind
    rw [this,an a ha b ((mem_insert.1 hb).resolve_left bj) ab ss];/-> ⊢ e i * -f ((L ((swap a b) i)) x) = -(e ((swap a b) i) * f ((L ((swap a b) i)) x)) -/ simp only [e,k,mul_neg]
  have p := (B F s W (by
    --> ⊢ Anti (insert j A) F
    intro a ha b hb ab ss x
    --> a : I;  ha : a ∈ insert j A;  b : I;  hb : b ∈ insert j A;  ab : a ≠ b;  ss : ↑a < 7 ↔ ↑b < 7
    --> x : I → Space  ⊢ F (x ∘ ⇑(swap a b)) = -F x
    rcases mem_insert.1 ha with k|k
    --> k : a = j
    · rw [swap_comm];/-> ⊢ F (x ∘ ⇑(swap b a)) = -F x -/ exact A1 b ((mem_insert.1 hb).resolve_left (k ▸ ab.symm)) a ha ab.symm ss.symm x
    --> k : a ∈ A
    exact A1 a k b hb ab ss x)).2
  --> p : 0 ≤ ∫ (x : X), Q κ E (insert j A) F x
  have un (x a b) (p:L a x∈tsupport f) (q:L b x∈tsupport f) : b=a := by
    have k (i) (n:i≠j) : tsupport f⊆{x:X|x i 2+1 ≤ x j 2} := closure_minimal (sp i n) (isClosed_le (by fun_prop) (by fun_prop))
    by_contra z
    --> z : ¬b = a  ⊢ False
    have u := k (swap a j b) (by clear * - z;grind) p
    --> u : (L a) x ∈ {x | (x ((swap a j) b)).ofLp 2 + 1 ≤ (x j).ofLp 2}
    have v := k (swap b j a) (by clear * - z;grind) q
    --> v : (L b) x ∈ {x | (x ((swap b j) a)).ofLp 2 + 1 ≤ (x j).ofLp 2}
    simp [La] at u v;/-> u : (x b).ofLp 2 + 1 ≤ (x a).ofLp 2;  v : (x a).ofLp 2 + 1 ≤ (x b).ofLp 2 -/ linarith
  have sq' (g:X → ℝ) (k:∀x,g x≠0 → x∈tsupport f) (x) : (∑ i∈S,e i*g (L i x))^2=∑ i∈S,g (L i x)^2 := by
    rw [sqs _ _ fun a b p q=>un x a b (k _ (right_ne_zero_of_mul p)) (k _ (right_ne_zero_of_mul q))];/-> ⊢ ∑ i ∈ S, (e i * g ((L i) x)) ^ 2 = ∑ i ∈ S, g ((L i) x) ^ 2 -/ simp only [mul_pow,e2,one_mul]
  have d (x v) : fderiv ℝ F x v^2=∑ i∈S,fderiv ℝ f (L i x) (L i v)^2 := by
    have := (s.l x v).unique (by simpa only [F,map_add,map_smul] using HasDerivAt.fun_sum (u:=S) fun i _=>(h.l (L i x) (L i v)).const_mul (e i))
    --> this : (fderiv ℝ F x) v = ∑ i ∈ S, e i * (fderiv ℝ f ((L i) x)) ((L i) v)
    have k {y v} {c:ℝ} (z:c*fderiv ℝ f y v≠0) : y∈tsupport f := by
      by_contra n;/-> n : y ∉ tsupport f  ⊢ False -/ simp [fderiv_of_notMem_tsupport ℝ n] at z
    rw [this,sqs _ _ fun a b p q=>un x a b (k p) (k q)];/-> ⊢ ∑ i ∈ S, (e i * (fderiv ℝ f ((L i) x)) ((L i) v)) ^ 2 = ∑ i ∈ S, (fderiv ℝ f ((L i) x)) ((L i) v) ^ 2 -/ simp only [mul_pow,e2,one_mul]
  have Le (i l k) : L i (ee l k)=ee (swap i j l) k := by
    funext m;/-> m : I  ⊢ (L i) (ee l k) m = ee ((swap i j) l) k m -/ simp only [La,ee,Pi.single_apply,swap_apply_eq_iff]
  have q (x) : Q κ E (insert j A) F x=∑ i∈S,Q κ E (insert j A) f (L i x) := by
    have t (l) : T F l x=∑ i∈S,T f (swap i j l) (L i x) := by simp only [T,d,Le,sum_div];/-> ⊢ ∑ x_1, ∑ i ∈ S, (fderiv ℝ f ((L i) x)) (ee ((swap i j) l) x_1) ^ 2 / 2 = ∑ i ∈ S, ∑ k, (fderiv ℝ f ((L i) x)) (ee ((swap i j) l) k) ^ 2 / 2 -/ exact sum_comm
    simp only [Q,t]
    --> ⊢ ∑ x_1 ∈ insert j A, ∑ i ∈ S, T f ((swap i j) x_1) ((L i) x) + (Pot κ (ind (insert j A)) x - E) * F x ^ 2 = ∑ i ∈ S, (∑ i_1 ∈ insert j A, T f i_1 ((L i) x) + (Pot κ (ind (insert j A)) ((L i) x) - E) * f ((L i) x) ^ 2)
    rw [show F x^2=_ from sq' f (subset_tsupport f) x,sum_comm,mul_sum,←sum_add_distrib]
    --> ⊢ ∑ x_1 ∈ S, (∑ x_2 ∈ insert j A, T f ((swap x_1 j) x_2) ((L x_1) x) + (Pot κ (ind (insert j A)) x - E) * f ((L x_1) x) ^ 2) = …
    refine sum_congr rfl fun i a=>?_
    --> i : I;  a : i ∈ S
    --> ⊢ ∑ x_1 ∈ insert j A, T f ((swap i j) x_1) ((L i) x) + (Pot κ (ind (insert j A)) x - E) * f ((L i) x) ^ 2 = … + …
    have : Pot κ (ind (insert j A)) x=Pot κ (ind (insert j A)) (L i x) := by
      refine Fintype.sum_equiv (swap i j) _ _ fun k=>congrArg₂ _ ?_ (Fintype.sum_equiv (swap i j) _ _ fun l=>?_) <;> simp only [ind,mem i a,La,swap_apply_self,Equiv.apply_eq_iff_eq]
    rw [this,add_left_inj]
    --> ⊢ ∑ x_1 ∈ insert j A, T f ((swap i j) x_1) ((L i) x) = ∑ i_1 ∈ insert j A, T f i_1 ((L i) x)
    exact sum_equiv (swap i j) (fun k=>(mem i a k).symm) fun _ _=>rfl
  choose c cp ce using fun i=>(C i).c
  --> c : I → ℝ;  cp : ∀ (i : I), 0 < c i
  --> ce : ∀ (i : I) (f : X → ℝ), ∫ (x : X), f ((L i) x) = c i * ∫ (x : X), f x
  simp only [q] at p
  --> p : 0 ≤ ∫ (x : X), ∑ i ∈ S, Q κ E (insert j A) f ((L i) x)
  rw [integral_finset_sum _ fun i _=>((C i).i _).2 (qi E h w)] at p
  --> p : 0 ≤ ∑ i ∈ S, ∫ (a : X), Q κ E (insert j A) f ((L i) a) ∂volume
  simp only [ce,←sum_mul] at p
  --> p : 0 ≤ (∑ i ∈ S, c i) * ∫ (x : X), Q κ E (insert j A) f x
  exact ⟨qi E h w,nonneg_of_mul_nonneg_right p (sum_pos (fun i _=>cp i) ⟨j,by simp [mS]⟩)⟩
lemma far (κ) {A j} (n:j∉A) (x:X) {r:ℝ} (p:0<r) (z:r ≤ x j 2) (s:∀i,i≠j → x i 2+r ≤ x j 2) : Pot κ (ind (insert j A)) x ≤ Pot κ (ind A) x+39*(1/r) := by
  have rp : 0<1/r := by positivity
  have nn (y:Space) : 0 ≤ 1/‖y‖ := by positivity
  have u : U κ (x j) ≤ 13*(1/r) := by
    have k (a) : 1/‖x j-mi (nu a)‖ ≤ 1/r := iz p (by simp [mi,nu];/-> a : ℝ  ⊢ r ≤ (x j).ofLp 2 + 15 -/ linarith)
    have : 0 ≤ ns fun a=>1/‖x j-nu a‖ := by unfold ns;/-> ⊢ 0 ≤ 4 * (fun a => 1 / ‖x j - nu a‖) 1.533 + 8 * (fun a => 1 / ‖x j - nu a‖) (-1.27) + (fun a => 1 / ‖x j - nu a‖) 4.026 -/ positivity
    have q := one_div_pos.2 (p.trans_le z)
    --> q : 0 < 1 / (x j).ofLp 2
    cases κ <;> simp only [U,bi,ns,if_true,Bool.false_eq_true,if_false] at * <;> linarith [k 1.533,k (-1.27),k 4.026]
  have v (i) (a:i≠j) : V κ (x j) (x i) ≤ 1/r := by
    have : 1/‖x j-x i‖ ≤ 1/r := iz p (by simp;/-> ⊢ r ≤ (x j).ofLp 2 - (x i).ofLp 2 -/ linarith [s i a])
    unfold V bi;/-> ⊢ (1 / ‖x j - x i‖ - (if κ = true then 1 else 0) * (1 / ‖x j - mi (x i)‖)) / 2 ≤ 1 / r -/ split_ifs <;> linarith [nn (x j-mi (x i))]
  have v' (i) (a:i≠j) : V κ (x i) (x j) ≤ 1/r := by rw [V,ms,norm_sub_rev];/-> ⊢ (1 / ‖x j - x i‖ - bi κ * (1 / ‖x j - mi (x i)‖)) / 2 ≤ 1 / r -/ exact v i a
  generalize 1/r=t at *
  --> t : ℝ;  rp : 0 < t;  u : U κ (x j) ≤ 13 * t;  v : ∀ (i : I), i ≠ j → V κ (x j) (x i) ≤ t
  --> v' : ∀ (i : I), i ≠ j → V κ (x i) (x j) ≤ t  ⊢ Pot κ (ind (insert j A)) x ≤ Pot κ (ind A) x + 39 * t
  calc _  ≤  ∑ i,((ind A i*U κ (x i)+if i=j then 13*t else 0)+∑ l,((if l=i then 0 else ind A i*ind A l*V κ (x i) (x l))+(if i=j then t else 0)+(if l=j then t else 0))) := by
        clear s nn z p
        refine sum_le_sum fun i _=>add_le_add ?_ (sum_le_sum fun l _=>?_)
        --> i : I;  x✝ : i ∈ univ
        --> ⊢ ind (insert j A) i * U κ (x i) ≤ ind A i * U κ (x i) + if i = j then 13 * t else 0
        · by_cases a:i=j <;> simp [ind,a,n,u]
        --> i : I;  x✝¹ : i ∈ univ;  l : I;  x✝ : l ∈ univ
        --> ⊢ (if l = i then 0 else ind (insert j A) i * ind (insert j A) l * V κ (x i) (x l)) ≤ … + if l = j then t else 0
        · have := v l;have := v' i
          --> this✝ : l ≠ j → V κ (x j) (x l) ≤ t;  this : i ≠ j → V κ (x i) (x j) ≤ t
          by_cases a:i=j <;> by_cases b:l=j <;> simp [ind,a,b,n] <;> grind
    _ = _ := by simp only [Pot,sum_add_distrib];simp;/-> ⊢ ∑ x_1, ind A x_1 * U κ (x x_1) + 13 * t + ((∑ x_1, ∑ x_2, if x_2 = x_1 then 0 else ind A x_1 * ind A x_2 * V κ (x x_1) (x x_2)) + 13 * t + 13 * t) = (∑ x_1, ind A x_1 * U κ (x x_1) + ∑ x_1, ∑ x_2, if x_2 = x_1 then 0 else ind A x_1 * ind A x_2 * V κ (x x_1) (x x_2)) + 39 * t -/ ring
lemma step {κ E A j} (n:j∉A) (B:Bd κ E (insert j A)) : Bd κ E A := by
  intro f h w an
  --> f : X → ℝ;  h : Sm f;  w : Wall κ A f;  an : Anti A f  ⊢ Pos (Q κ E A f)
  obtain ⟨R,Rp,hR⟩ := h.k.isBounded.exists_pos_norm_le
  --> R : ℝ;  Rp : R > 0;  hR : ∀ x ∈ tsupport f, ‖x‖ ≤ R
  have bd (x) (z:f x≠0) (i) := abs_le.1 ((zn (x i)).trans ((norm_le_pi_norm x i).trans (hR x (subset_tsupport _ z))))
  --> bd : ∀ (x : X), f x ≠ 0 → ∀ (i : I), -R ≤ (x i).ofLp 2 ∧ (x i).ofLp 2 ≤ R
  have ne {i} (a:i∈A) : i≠j := fun e=>n (e ▸ a)
  have q := qi E h w
  --> q : Integrable (Q κ E A f) volume
  have key (r:ℝ) (r1:1 ≤ r) : 0 ≤ (∫ x,Q κ E A f x)+(r+R)⁻¹^2*(∫ x,T f j x)+39*r⁻¹*∫ x,f x^2 := by
    let t := (r+R)⁻¹
    have tp : 0<t := by positivity
    let m (i:I) := if i=j then t else 1
    let L : X→ₗ[ℝ]X := LinearMap.pi fun i=>m i•LinearMap.proj i
    let b : X := (-(R+1))•ee j 2
    have La (x i) : L x i=m i•x i := rfl
    have C := cv L (fun x y e=>funext fun i=>smul_right_injective Space (r:=m i) (by unfold m;split_ifs <;> positivity) (congrFun e i)) b
    --> C : CV fun x => L x + b
    have o (x i) (a:i≠j) : (L x+b) i=x i := by simp [La,m,b,ee,a]
    have z (x) (a:f (L x+b)≠0) : r+R ≤ x j 2 := by
      have := (bd _ a j).1
      --> this : -R ≤ ((L x + b) j).ofLp 2
      simp [La,m,b,ee] at this
      --> this : -R ≤ t * (x j).ofLp 2 + (-1 + -R)
      have k : 1 ≤ t*x j 2 := by linarith
      simpa using (le_inv_mul_iff₀ (by positivity)).1 k
    have s (x) (a:f (L x+b)≠0) (i) (k:i≠j) : x i 2+r ≤ x j 2 := by
      have := (bd _ a i).2
      --> this : ((L x + b) i).ofLp 2 ≤ R
      rw [o x i k] at this;/-> this : (x i).ofLp 2 ≤ R -/ linarith [z x a]
    have p := asym n B (C.sm h) (by
      --> ⊢ Wall κ (insert j A) fun x => f (L x + b)
      intro k i a x y
      --> k : κ = true;  i : I;  a : i ∈ insert j A;  x : X;  y : (fun x => f (L x + b)) x ≠ 0
      --> ⊢ 0 < (x i).ofLp 2
      rcases mem_insert.1 a with a|a
      --> a : i = j
      · rw [a];/-> ⊢ 0 < (x j).ofLp 2 -/ linarith [z x y]
      --> a : i ∈ A
      rw [←o x i (ne a)];exact w k i a _ y) (by
      --> ⊢ Anti A fun x => f (L x + b)
      intro i a k c d e x
      --> i : I;  a : i ∈ A;  k : I;  c : k ∈ A;  d : i ≠ k;  e : ↑i < 7 ↔ ↑k < 7;  x : I → Space
      --> ⊢ (fun x => f (L x + b)) (x ∘ ⇑(Equiv.swap i k)) = -(fun x => f (L x + b)) x
      beta_reduce
      --> ⊢ f (L (x ∘ ⇑(Equiv.swap i k)) + b) = -f (L x + b)
      rw [←an i a k c d e];congr 1;funext l
      --> l : I  ⊢ (L (x ∘ ⇑(Equiv.swap i k)) + b) l = ((L x + b) ∘ ⇑(Equiv.swap i k)) l
      simp only [Pi.add_apply,La,Function.comp,Equiv.swap_apply_def]
      --> ⊢ m l • x (if l = i then k else if l = k then i else l) + b l = m (if l = i then k else if l = k then i else l) • x (if l = i then k else if l = k then i else l) + b (if l = i then k else if l = k then i else l)
      split_ifs with u v <;> simp [*,m,b,ee,ne a,ne c]) (fun i k x a=>by linarith [s x a i k])
    --> p : Pos (Q κ E (insert j A) fun x => f (L x + b))
    have Le (i k) : L (ee i k)=m i•ee i k := by funext l;/-> l : I  ⊢ L (ee i k) l = (m i • ee i k) l -/ by_cases a:l=i <;> simp [La,ee,a]
    have tt (i x) : T (fun x=>f (L x+b)) i x=m i^2*T f i (L x+b) := by
      simp only [T,h.ch,Le,map_smul,smul_eq_mul,mul_pow,mul_sum,mul_div_assoc]
    have i1 := (h.t j).const_mul (t^2)
    --> i1 : Integrable (fun x => t ^ 2 * T f j x) volume
    have i2 := h.m.integrable_sq.const_mul (39*r⁻¹)
    --> i2 : Integrable (fun x => 39 * r⁻¹ * f x ^ 2) volume
    let G x := Q κ E A f x+t^2*T f j x+39*r⁻¹*f x^2
    have p2 := (p.mono ((C.i G).2 ((q.add i1).add i2)) (fun x=>by
      --> x : X  ⊢ Q κ E (insert j A) (fun x => f (L x + b)) x ≤ G (L x + b)
      have e : Pot κ (ind A) (L x+b)=Pot κ (ind A) x := by
        refine sum_congr rfl fun i _=>?_
        --> i : I;  x✝ : i ∈ univ
        --> ⊢ (ind A i * U κ ((L x + b) i) + ∑ j, if j = i then 0 else ind A i * ind A j * V κ ((L x + b) i) ((L x + b) j)) = ind A i * U κ (x i) + ∑ j, if j = i then 0 else ind A i * ind A j * V κ (x i) (x j)
        by_cases a:i=j
        --> a : i = j
        · simp [a,ind,n]
        --> a : ¬i = j
        rw [o x i a,add_right_inj];refine sum_congr rfl fun l _=>?_
        --> l : I;  x✝ : l ∈ univ
        --> ⊢ (if l = i then 0 else ind A i * ind A l * V κ (x i) ((L x + b) l)) = if l = i then 0 else ind A i * ind A l * V κ (x i) (x l)
        by_cases a:l=j
        --> a : l = j
        · simp [a,ind,n]
        --> a : ¬l = j
        rw [o x l a]
      have e2 : ∑ i∈A,m i^2*T f i (L x+b)=∑ i∈A,T f i (L x+b) := sum_congr rfl fun i a=>by simp [m,ne a]
      simp only [G,Q,tt,sum_insert n,e,e2,show m j=t from if_pos rfl]
      --> ⊢ t ^ 2 * T f j (L x + b) + ∑ i ∈ A, T f i (L x + b) + (Pot κ (ind (insert j A)) x - E) * f (L x + b) ^ 2 ≤ ∑ i ∈ A, T f i (L x + b) + (Pot κ (ind A) x - E) * f (L x + b) ^ 2 + t ^ 2 * T f j (L x + b) + 39 * r⁻¹ * f (L x + b) ^ 2
      by_cases a:f (L x+b)=0
      --> a : f (L x + b) = 0
      · rw [a];/-> ⊢ … + (Pot κ (ind (insert j A)) x - E) * 0 ^ 2 ≤ ∑ i ∈ A, T f i (L x + b) + (Pot κ (ind A) x - E) * 0 ^ 2 + t ^ 2 * T f j (L x + b) + 39 * r⁻¹ * 0 ^ 2 -/ linarith
      --> a : ¬f (L x + b) = 0
      have := far κ n x (r:=r) (by linarith) (by linarith [z x a]) (s x a)
      --> this : Pot κ (ind (insert j A)) x ≤ Pot κ (ind A) x + 39 * (1 / r)
      rw [one_div] at this
      --> this : Pot κ (ind (insert j A)) x ≤ Pot κ (ind A) x + 39 * r⁻¹
      linarith [mul_le_mul_of_nonneg_right this (sq_nonneg (f (L x+b)))])).2
    --> p2 : 0 ≤ ∫ (x : X), (fun x => G (L x + b)) x
    obtain ⟨c,cp,ce⟩ := C.c
    --> c : ℝ;  cp : 0 < c;  ce : ∀ (f : X → ℝ), ∫ (x : X), f (L x + b) = c * ∫ (x : X), f x
    rw [ce G] at p2
    --> p2 : 0 ≤ c * ∫ (x : X), G x
    have := nonneg_of_mul_nonneg_right p2 cp
    --> this : 0 ≤ ∫ (x : X), G x
    unfold G at this
    --> this : 0 ≤ ∫ (x : X), Q κ E A f x + t ^ 2 * T f j x + 39 * r⁻¹ * f x ^ 2
    rwa [integral_add (q.fun_add i1) i2,integral_add q i1,integral_const_mul,integral_const_mul] at this
  have a := tendsto_inv_atTop_zero (𝕜:=ℝ)
  --> a : Filter.Tendsto (fun r => r⁻¹) Filter.atTop (nhds 0)
  have b := a.comp (Filter.tendsto_atTop_add_const_right _ R Filter.tendsto_id)
  --> b : Filter.Tendsto ((fun r => r⁻¹) ∘ fun x => id x + R) Filter.atTop (nhds 0)
  have := ge_of_tendsto ((((b.pow 2).mul_const _).const_add _).add ((a.const_mul 39).mul_const _)) (Filter.eventually_atTop.2 ⟨1,key⟩)
  --> this : 0 ≤ ((∫ (x : X), Q κ E A f x) + 0 ^ 2 * ∫ (x : X), T f j x) + 39 * 0 * ∫ (x : X), f x ^ 2
  exact ⟨q,by simpa using this⟩
lemma allA {κ E} (B:Bd κ E univ) (A) : Bd κ E A := by
  have (S:Finset I) : Bd κ E Sᶜ := by
    induction S using Finset.induction with
    --> ⊢ Bd κ E ∅ᶜ
    | empty => simpa
    --> j : I;  a : j ∉ S;  b : Bd κ E Sᶜ  ⊢ Bd κ E (insert j S)ᶜ
    | insert j S a b => exact step (j:=j) (by simp) (by rwa [insert_compl_insert a])
  simpa using this Aᶜ
def ch (b:Bool) (t:ℝ) := if b then Real.sin t else Real.cos t
def cd (b:Bool) (t:ℝ) := if b then Real.cos t else -Real.sin t
def wt (t:I → ℝ) (a:I → Bool) := ∏ i,ch (a i) (t i)
lemma mom (t) (S:Finset I) : ∑ a,wt t a^2*∏ i∈S,bi (a i)=∏ i∈S,Real.sin (t i)^2 := by
  have := Fintype.prod_sum fun (i:I) b=>ch b (t i)^2*if i∈S then bi b else 1
  --> this : (∏ i, ∑ j, ch j (t i) ^ 2 * if i ∈ S then bi j else 1) = ∑ x, ∏ i, ch (x i) (t i) ^ 2 * if i ∈ S then bi (x i) else 1
  simp only [prod_mul_distrib,prod_pow,Fintype.prod_ite_mem] at this
  --> this : … = ∑ x, (∏ x_1, ch (x x_1) (t x_1)) ^ 2 * ∏ i ∈ S, bi (x i)
  unfold wt;rw [←this,←Fintype.prod_ite_mem S]
  --> ⊢ (∏ i, ∑ j, ch j (t i) ^ 2 * if i ∈ S then bi j else 1) = ∏ i, if i ∈ S then Real.sin (t i) ^ 2 else 1
  refine prod_congr rfl fun i _=>?_
  --> i : I;  x✝ : i ∈ univ
  --> ⊢ (∑ j, ch j (t i) ^ 2 * if i ∈ S then bi j else 1) = if i ∈ S then Real.sin (t i) ^ 2 else 1
  by_cases a:i∈S <;> simp [a,ch,bi]
lemma m0 (t) : ∑ a,wt t a^2=1 := by simpa using mom t ∅
lemma m1 (t i) : ∑ a,wt t a^2*bi (a i)=Real.sin (t i)^2 := by simpa using mom t {i}
lemma mp (t κ x) : ∑ a,wt t a^2*Pot κ (fun i=>bi (a i)) x=Pot κ (fun i=>Real.sin (t i)^2) x := by
  simp only [Pot,mul_sum,mul_add];rw [sum_comm]
  --> ⊢ ∑ y, ∑ x_1, (wt t x_1 ^ 2 * (bi (x_1 y) * U κ (x y)) + ∑ i, wt t x_1 ^ 2 * if i = y then 0 else bi (x_1 y) * bi (x_1 i) * V κ (x y) (x i)) = ∑ x_1, (Real.sin (t x_1) ^ 2 * U κ (x x_1) + ∑ x_2, if x_2 = x_1 then 0 else Real.sin (t x_1) ^ 2 * Real.sin (t x_2) ^ 2 * V κ (x x_1) (x x_2))
  refine sum_congr rfl fun i _=>?_
  --> i : I;  x✝ : i ∈ univ
  --> ⊢ ∑ x_1, (wt t x_1 ^ 2 * (bi (x_1 i) * U κ (x i)) + ∑ i_1, wt t x_1 ^ 2 * if i_1 = i then 0 else bi (x_1 i) * bi (x_1 i_1) * V κ (x i) (x i_1)) = Real.sin (t i) ^ 2 * U κ (x i) + ∑ x_1, if x_1 = i then 0 else Real.sin (t i) ^ 2 * Real.sin (t x_1) ^ 2 * V κ (x i) (x x_1)
  simp only [sum_add_distrib,←mul_assoc,←sum_mul,m1,add_right_inj];rw [sum_comm]
  --> ⊢ (∑ y, ∑ x_1, wt t x_1 ^ 2 * if y = i then 0 else bi (x_1 i) * bi (x_1 y) * V κ (x i) (x y)) = …
  refine sum_congr rfl fun j _=>?_
  --> j : I;  x✝ : j ∈ univ
  --> ⊢ (∑ x_1, wt t x_1 ^ 2 * if j = i then 0 else bi (x_1 i) * bi (x_1 j) * V κ (x i) (x j)) = if j = i then 0 else Real.sin (t i) ^ 2 * Real.sin (t j) ^ 2 * V κ (x i) (x j)
  split_ifs with n
  --> n : j = i  ⊢ ∑ x, wt t x ^ 2 * 0 = 0
  · simp
  --> n : ¬j = i  ⊢ ∑ x_1, wt t x_1 ^ 2 * (bi (x_1 i) * bi (x_1 j) * V κ (x i) (x j)) = …
  have := mom t {i,j}
  --> this : ∑ a, wt t a ^ 2 * ∏ i ∈ {i, j}, bi (a i) = ∏ i ∈ {i, j}, Real.sin (t i) ^ 2
  simp only [prod_pair (Ne.symm n)] at this
  --> this : ∑ x, wt t x ^ 2 * (bi (x i) * bi (x j)) = Real.sin (t i) ^ 2 * Real.sin (t j) ^ 2
  rw [←this,sum_mul];/-> ⊢ … = ∑ i_1, wt t i_1 ^ 2 * (bi (i_1 i) * bi (i_1 j)) * V κ (x i) (x j) -/ simp only [mul_assoc]
def loc (θ:ℝ → ℝ) (f:X → ℝ) (a) (x:X) := wt (fun i=>θ (x i 2)) a*f x
lemma Sm.lo {θ} (h:Sm f) (s:ContDiff ℝ (⊤:ℕ∞) θ) (a) : Sm (loc θ f a) :=
  ⟨(contDiff_prod fun i _=>by unfold _root_.ch;split_ifs <;> fun_prop).mul h.s,h.k.mul_left⟩
lemma ims {θ} (h:Sm f) (s:ContDiff ℝ (⊤:ℕ∞) θ) (i x) : ∑ a,T (loc θ f a) i x=T f i x+deriv θ (x i 2)^2/2*f x^2 := by
  have K (k) : ∑ a,fderiv ℝ (loc θ f a) x (ee i k)^2=fderiv ℝ f x (ee i k)^2+(deriv θ (x i 2)*ee i k i 2*f x)^2 := by
    let g b := cd b (θ (x i 2))*(deriv θ (x i 2)*ee i k i 2)*f x+ch b (θ (x i 2))*fderiv ℝ f x (ee i k)
    let G (j:I) b := if j=i then g b else ch b (θ (x j 2))
    have d : HasDerivAt (fun t:ℝ=>θ (x i 2+t*ee i k i 2)) (deriv θ (x i 2)*ee i k i 2) 0 :=
      (s.differentiable (by simp) (x i 2)).hasDerivAt.comp_of_eq 0 ((hasDerivAt_mul_const _).const_add _) (by simp)
    have c (b) : HasDerivAt (fun t:ℝ=>ch b (θ (x i 2+t*ee i k i 2))) (cd b (θ (x i 2))*(deriv θ (x i 2)*ee i k i 2)) 0 := by
      cases b
      --> ⊢ HasDerivAt (fun t => ch false …) (cd false (θ ((x i).ofLp 2)) * …) 0
      · simpa [ch,cd] using d.cos
      --> ⊢ HasDerivAt (fun t => ch true …) (cd true (θ ((x i).ofLp 2)) * …) 0
      simpa [ch,cd] using d.sin
    have e (a) : fderiv ℝ (loc θ f a) x (ee i k)=∏ j,G j (a j) := by
      have l := (h.lo s a).l x (ee i k)
      --> l : HasDerivAt (fun t => loc θ f a (x + t • ee i k)) ((fderiv ℝ (loc θ f a) x) (ee i k)) 0
      have (t:ℝ) : loc θ f a (x+t•ee i k)=ch (a i) (θ (x i 2+t*ee i k i 2))*f (x+t•ee i k)*∏ j∈univ.erase i,G j (a j) := by
        rw [loc,wt,←mul_prod_erase _ _ (mem_univ i),mul_right_comm]
        --> ⊢ ch (a i) (θ (((x + t • ee i k) i).ofLp 2)) * f (x + t • ee i k) * ∏ x_1 ∈ univ.erase i, ch (a x_1) (θ (((x + t • ee i k) x_1).ofLp 2)) = …
        exact congrArg₂ _ rfl (prod_congr rfl fun j n=>by simp [G,ee,ne_of_mem_erase n])
      simp only [this] at l
      --> l : HasDerivAt (fun t => ch (a i) (θ ((x i).ofLp 2 + t * (ee i k i).ofLp 2)) * f (x + t • ee i k) * ∏ j ∈ univ.erase i, G j (a j)) ((fderiv ℝ (loc θ f a) x) (ee i k)) 0
      rw [l.unique (((c (a i)).mul (h.l x _)).mul_const _),←mul_prod_erase _ _ (mem_univ i)]
      --> ⊢ (cd (a i) (θ ((x i).ofLp 2)) * (deriv θ ((x i).ofLp 2) * (ee i k i).ofLp 2) * f (x + 0 • ee i k) + ch (a i) (θ ((x i).ofLp 2 + 0 * (ee i k i).ofLp 2)) * (fderiv ℝ f x) (ee i k)) * ∏ j ∈ univ.erase i, G j (a j) = G i (a i) * ∏ x ∈ univ.erase i, G x (a x)
      simp [G,g]
    simp only [e,←prod_pow]
    --> ⊢ ∑ x, ∏ x_1, G x_1 (x x_1) ^ 2 = …
    rw [←Fintype.prod_sum fun j b=>G j b^2,Fintype.prod_eq_single i fun j n=>by simp [G,n,ch]]
    --> ⊢ ∑ j, G i j ^ 2 = (fderiv ℝ f x) (ee i k) ^ 2 + (deriv θ ((x i).ofLp 2) * (ee i k i).ofLp 2 * f x) ^ 2
    simp [G,g,ch,cd]
    --> ⊢ (Real.cos (θ ((x i).ofLp 2)) * (deriv θ ((x i).ofLp 2) * (ee i k i).ofLp 2) * f x + Real.sin (θ ((x i).ofLp 2)) * (fderiv ℝ f x) (ee i k)) ^ 2 + (-(Real.sin (θ ((x i).ofLp 2)) * (deriv θ ((x i).ofLp 2) * (ee i k i).ofLp 2) * f x) + Real.cos (θ ((x i).ofLp 2)) * (fderiv ℝ f x) (ee i k)) ^ 2 = …
    linear_combination (fderiv ℝ f x (ee i k)^2+(deriv θ (x i 2)*ee i k i 2*f x)^2)*Real.sin_sq_add_cos_sq (θ (x i 2))
  unfold T;rw [sum_comm];simp only [←sum_div,K]
  --> ⊢ (∑ i_1, ((fderiv ℝ f x) (ee i i_1) ^ 2 + (deriv θ ((x i).ofLp 2) * (ee i i_1 i).ofLp 2 * f x) ^ 2)) / 2 = (∑ i_1, (fderiv ℝ f x) (ee i i_1) ^ 2) / 2 + …
  simp [Fin.sum_univ_three,ee];ring
def Ef (κ l) (θ:ℝ → ℝ) (x:X) := Pot κ (fun i=>Real.sin (θ (x i 2))^2) x+∑ i,(deriv θ (x i 2)^2/2-bi l*(1-Real.sin (θ (x i 2))^2)*(1/x i 2/4-1/32))
lemma transfer {κ l E θ} (B:Bd κ E univ) (h:Sm f) (w:Wall l univ f) (an:Anti univ f) (s:ContDiff ℝ (⊤:ℕ∞) θ) (z:∀t:ℝ,t ≤ 0 → θ t=(0:ℝ)) : Pos fun x=>∑ i,T f i x+(Ef κ l θ x-E)*f x^2 := by
  let A (a:I → Bool) := univ.filter fun i=>a i=true
  have p (a) := allA B (A a) _ (h.lo s a) (by
    --> a : I → Bool  ⊢ Wall κ (A a) (loc θ f a)
    intro _ i m x n
    --> a✝ : κ = true;  i : I;  m : i ∈ A a;  x : X;  n : loc θ f a x ≠ 0  ⊢ 0 < (x i).ofLp 2
    by_contra c
    --> c : ¬0 < (x i).ofLp 2  ⊢ False
    exact left_ne_zero_of_mul n (prod_eq_zero (mem_univ i) (by simp [ch,(mem_filter.1 m).2,z _ (not_lt.1 c)]))) (by
    --> a : I → Bool  ⊢ Anti (A a) (loc θ f a)
    intro i m j n c d x
    --> i : I;  m : i ∈ A a;  j : I;  n : j ∈ A a;  c : i ≠ j;  d : ↑i < 7 ↔ ↑j < 7;  x : I → Space
    --> ⊢ loc θ f a (x ∘ ⇑(Equiv.swap i j)) = -loc θ f a x
    unfold loc;rw [an i (mem_univ _) j (mem_univ _) c d,mul_neg];congr 2
    --> ⊢ wt (fun i_1 => θ (((x ∘ ⇑(Equiv.swap i j)) i_1).ofLp 2)) a = wt (fun i => θ ((x i).ofLp 2)) a
    refine Fintype.prod_equiv (Equiv.swap i j) _ _ fun k=>?_
    --> k : I
    --> ⊢ ch (a k) (… k) = ch (a ((Equiv.swap i j) k)) ((fun i => θ ((x i).ofLp 2)) ((Equiv.swap i j) k))
    rw [Equiv.apply_swap_eq_self (v:=a) ((mem_filter.1 m).2.trans (mem_filter.1 n).2.symm)];/-> ⊢ ch (a k) ((fun i_1 => θ (((x ∘ ⇑(Equiv.swap i j)) i_1).ofLp 2)) k) = ch (a k) ((fun i => θ ((x i).ofLp 2)) ((Equiv.swap i j) k)) -/ rfl)
  --> p : ∀ (a : I → Bool), Pos (Q κ E (A a) (loc θ f a))
  let H (x:X) i := bi l*(1/x i 2/4-1/32)
  have q (a i) : Pos fun x=>T (loc θ f a) i x-H x i*loc θ f a x^2 := by
    cases l
    --> w : Wall false univ f
    · simp [H,bi];/-> ⊢ Pos fun x => T (loc θ f a) i x -/ exact ⟨(h.lo s a).t i,integral_nonneg fun x=>by unfold T;/-> x : X  ⊢ 0 x ≤ ∑ k, (fderiv ℝ (loc θ f a) x) (ee i k) ^ 2 / 2 -/ positivity⟩
    --> w : Wall true univ f
    simpa [H,bi] using (hardy (h.lo s a) i fun x n=>w rfl i (mem_univ _) x (right_ne_zero_of_mul n)).2
  have r := psum fun a=>(p a).add (psum fun i=>(q a i).mul (c:=1-bi (a i)) (by unfold bi;/-> a : I → Bool;  i : I  ⊢ 0 ≤ 1 - if a i = true then 1 else 0 -/ split_ifs <;> norm_num))
  --> r : Pos fun x => ∑ i, (Q κ E (A i) (loc θ f i) x + ∑ i_1, (1 - bi (i i_1)) * (T (loc θ f i) i_1 x - H x i_1 * loc θ f i x ^ 2))
  refine (congrArg Pos (funext fun x=>?_)).mp r
  --> x : X
  --> ⊢ ∑ i, (Q κ E (A i) (loc θ f i) x + ∑ i_1, (1 - bi (i i_1)) * (T (loc θ f i) i_1 x - H x i_1 * loc θ f i x ^ 2)) = …
  let t (i:I) := θ (x i 2)
  trans ∑ a,(∑ i,(T (loc θ f a) i x-(wt t a^2-wt t a^2*bi (a i))*(H x i*f x^2))+(wt t a^2*Pot κ (fun i=>bi (a i)) x-wt t a^2*E)*f x^2)
  --> ⊢ … = ∑ a, (∑ i, (T (loc θ f a) i x - (wt t a ^ 2 - wt t a ^ 2 * bi (a i)) * (H x i * f x ^ 2)) + (wt t a ^ 2 * Pot κ (fun i => bi (a i)) x - wt t a ^ 2 * E) * f x ^ 2)
  · refine sum_congr rfl fun a _=>?_
    --> a : I → Bool;  x✝ : a ∈ univ
    --> ⊢ Q κ E (A a) (loc θ f a) x + ∑ i, (1 - bi (a i)) * (T (loc θ f a) i x - H x i * loc θ f a x ^ 2) = … + …
    have : ind (A a)=fun i=>bi (a i) := by funext i;/-> i : I  ⊢ ind (A a) i = bi (a i) -/ simp [ind,A,bi]
    rw [Q,this,add_right_comm,sum_filter,←sum_add_distrib]
    --> ⊢ ∑ x_1, ((if a x_1 = true then T (loc θ f a) x_1 x else 0) + (1 - bi (a x_1)) * (T (loc θ f a) x_1 x - H x x_1 * loc θ f a x ^ 2)) + (Pot κ (fun i => bi (a i)) x - E) * loc θ f a x ^ 2 = …
    refine congrArg₂ _ (sum_congr rfl fun i _=>?_) ?_
    --> i : I;  x✝ : i ∈ univ
    --> ⊢ (if a i = true then T (loc θ f a) i x else 0) + (1 - bi (a i)) * (T (loc θ f a) i x - H x i * loc θ f a x ^ 2) = T (loc θ f a) i x - …
    · simp only [bi,loc,t];/-> ⊢ … + (1 - if a i = true then 1 else 0) * (T (loc θ f a) i x - H x i * (wt (fun i => θ ((x i).ofLp 2)) a * f x) ^ 2) = T (loc θ f a) i x - (wt (fun i => θ ((x i).ofLp 2)) a ^ 2 - wt (fun i => θ ((x i).ofLp 2)) a ^ 2 * if a i = true then 1 else 0) * (H x i * f x ^ 2) -/ split_ifs <;> ring
    --> ⊢ (Pot κ (fun i => bi (a i)) x - E) * loc θ f a x ^ 2 = (wt t a ^ 2 * Pot κ (fun i => bi (a i)) x - wt t a ^ 2 * E) * f x ^ 2
    simp only [loc,t];/-> ⊢ (Pot κ (fun i => bi (a i)) x - E) * (wt (fun i => θ ((x i).ofLp 2)) a * f x) ^ 2 = (wt (fun i => θ ((x i).ofLp 2)) a ^ 2 * Pot κ (fun i => bi (a i)) x - wt (fun i => θ ((x i).ofLp 2)) a ^ 2 * E) * f x ^ 2 -/ ring
  --> ⊢ ∑ a, (∑ i, (T (loc θ f a) i x - (wt t a ^ 2 - wt t a ^ 2 * bi (a i)) * (H x i * f x ^ 2)) + (wt t a ^ 2 * Pot κ (fun i => bi (a i)) x - wt t a ^ 2 * E) * f x ^ 2) = …
  rw [sum_add_distrib,sum_comm]
  --> ⊢ ∑ y, ∑ x_1, (T (loc θ f x_1) y x - (wt t x_1 ^ 2 - wt t x_1 ^ 2 * bi (x_1 y)) * (H x y * f x ^ 2)) + ∑ x_1, (wt t x_1 ^ 2 * Pot κ (fun i => bi (x_1 i)) x - wt t x_1 ^ 2 * E) * f x ^ 2 = …
  simp only [sum_sub_distrib,←sum_mul,mp,m0,m1,ims h s]
  --> ⊢ ∑ x_1, (T f x_1 x + deriv θ ((x x_1).ofLp 2) ^ 2 / 2 * f x ^ 2) - ∑ x_1, (1 - Real.sin (t x_1) ^ 2) * (H x x_1 * f x ^ 2) + (Pot κ (fun i => Real.sin (t i) ^ 2) x - 1 * E) * f x ^ 2 = …
  simp only [Ef,H,t,Fin.sum_univ_succ,Fin.sum_univ_zero];ring
def rf (y:Space) : Space := !₂[y 0,y 1,30-y 2]
lemma iu : ind univ=fun _=>1 := by funext i;/-> i : I  ⊢ ind univ i = 1 -/ simp [ind]
lemma rn (y a) : ‖rf y-nu a‖=‖y-nu a‖ := by simp [nm,rf,nu];congr 1;/-> ⊢ (y.ofLp 0 - a) ^ 2 + y.ofLp 1 ^ 2 + (30 - y.ofLp 2 - 15) ^ 2 = (y.ofLp 0 - a) ^ 2 + y.ofLp 1 ^ 2 + (y.ofLp 2 - 15) ^ 2 -/ ring
lemma rr (x y) : ‖rf x-rf y‖=‖x-y‖ := by simp [nm,rf];congr 1;/-> ⊢ (x.ofLp 0 - y.ofLp 0) ^ 2 + (x.ofLp 1 - y.ofLp 1) ^ 2 + (y.ofLp 2 - x.ofLp 2) ^ 2 = (x.ofLp 0 - y.ofLp 0) ^ 2 + (x.ofLp 1 - y.ofLp 1) ^ 2 + (x.ofLp 2 - y.ofLp 2) ^ 2 -/ ring
def cu (z s d:ℝ) := d^2/2+13*((1-s)/(15-z))+13*(s/(15+z))-s/z/4
def cl (z s d:ℝ) := d^2/2+13*max 0 ((1-s)/(15-z)-1/(15+z))+(3*s^2+s/4)/z+(1-s)/32
def ev (c:ℝ → ℝ → ℝ → ℝ) (θ:ℝ → ℝ) (z) := c z (Real.sin (θ z)^2) (deriv θ z)
structure Cut (θ:ℝ → ℝ) : Prop where
  s : ContDiff ℝ (⊤:ℕ∞) θ
  z : ∀t ≤ 0,θ t=0
  o : ∀t,15 ≤ t → Real.sin (θ t)^2=1
lemma up1 {θ} (c:Cut θ) (x) : Ef true false θ x ≤ Pot false (ind univ) x+∑ i,ev cu θ (x i 2) := by
  simp only [Ef,Pot,iu,←sum_add_distrib]
  refine sum_le_sum fun i _=>?_
  --> i : I;  x✝ : i ∈ univ
  --> ⊢ (Real.sin (θ ((x i).ofLp 2)) ^ 2 * U true (x i) + ∑ x_1, if x_1 = i then 0 else Real.sin (θ ((x i).ofLp 2)) ^ 2 * Real.sin (θ ((x x_1).ofLp 2)) ^ 2 * V true (x i) (x x_1)) + (deriv θ ((x i).ofLp 2) ^ 2 / 2 - bi false * (1 - Real.sin (θ ((x i).ofLp 2)) ^ 2) * (1 / (x i).ofLp 2 / 4 - 1 / 32)) ≤ (1 * U false (x i) + ∑ x_1, if x_1 = i then 0 else 1 * 1 * V false (x i) (x x_1)) + ev cu θ ((x i).ofLp 2)
  have p : (∑ j,if j=i then 0 else Real.sin (θ (x i 2))^2*Real.sin (θ (x j 2))^2*V true (x i) (x j)) ≤ ∑ j,if j=i then 0 else 1*1*V false (x i) (x j) := by
    refine sum_le_sum fun j _=>?_
    --> j : I;  x✝ : j ∈ univ  ⊢ (if j = i then 0 else …) ≤ …
    split_ifs;/-> h✝ : j = i  ⊢ 0 ≤ 0 -/ rfl
    --> h✝ : ¬j = i  ⊢ … ≤ 1 * 1 * V false (x i) (x j)
    have a : V true (x i) (x j) ≤ V false (x i) (x j) := by unfold V;gcongr;/-> ⊢ bi false ≤ bi true -/ simp [bi]
    have b : 0 ≤ V false (x i) (x j) := by simp [V,bi];/-> ⊢ 0 ≤ ‖x i - x j‖⁻¹ / 2 -/ positivity
    grw [a,Real.sin_sq_le_one,Real.sin_sq_le_one]
  grw [p];generalize (∑ j:I,_:ℝ)=S
  --> S : ℝ  ⊢ … + S + … ≤ 1 * U false (x i) + S + ev cu θ ((x i).ofLp 2)
  generalize x i=y
  --> y : Space
  --> ⊢ Real.sin (θ (y.ofLp 2)) ^ 2 * U true y + S + (deriv θ (y.ofLp 2) ^ 2 / 2 - bi false * (1 - Real.sin (θ (y.ofLp 2)) ^ 2) * (1 / y.ofLp 2 / 4 - 1 / 32)) ≤ 1 * U false y + S + ev cu θ (y.ofLp 2)
  have k (a) : (1-Real.sin (θ (y 2))^2)*(1/‖y-nu a‖)+Real.sin (θ (y 2))^2*(1/‖y-mi (nu a)‖) ≤ (1-Real.sin (θ (y 2))^2)*(1/(15-y 2))+Real.sin (θ (y 2))^2*(1/(15+y 2)) := by
    apply add_le_add
    --> ⊢ (1 - Real.sin (θ (y.ofLp 2)) ^ 2) * (1 / ‖y - nu a‖) ≤ (1 - Real.sin (θ (y.ofLp 2)) ^ 2) * (1 / (15 - y.ofLp 2))
    · rcases le_or_gt 15 (y 2) with h|h
      --> h : 15 ≤ y.ofLp 2
      · simp [c.o _ h]
      --> h : y.ofLp 2 < 15
      rw [norm_sub_rev]
      --> ⊢ (1 - Real.sin (θ (y.ofLp 2)) ^ 2) * (1 / ‖nu a - y‖) ≤ …
      exact mul_le_mul_of_nonneg_left (iz (by linarith) (by simp [nu])) (sub_nonneg.2 (Real.sin_sq_le_one _))
    --> ⊢ Real.sin (θ (y.ofLp 2)) ^ 2 * (1 / ‖y - mi (nu a)‖) ≤ Real.sin (θ (y.ofLp 2)) ^ 2 * (1 / (15 + y.ofLp 2))
    rcases le_or_gt (y 2) 0 with h|h
    --> h : y.ofLp 2 ≤ 0
    · simp [c.z _ h]
    --> h : 0 < y.ofLp 2
    exact mul_le_mul_of_nonneg_left (iz (by linarith) (by simp [nu,mi,add_comm])) (sq_nonneg _)
  simp only [U,ns,bi,ev,cu,if_true,Bool.false_eq_true,if_false]
  linear_combination 4*k 1.533+8*k (-1.27)+k 4.026
lemma upper {θ C E} (c:Cut θ) (k:∀z,ev cu θ z+ev cu θ (30-z) ≤ C) (B:Bd true E univ) : Bd false (E-13/2*C) univ := by
  intro f h w an
  --> f : X → ℝ;  h : Sm f;  w : Wall false univ f;  an : Anti univ f
  --> ⊢ Pos (Q false (E - 13 / 2 * C) univ f)
  let L : X→ₗ[ℝ]X := ⟨⟨fun x i=>mi (x i),by intro x y;ext i k;fin_cases k <;> simp [mi,add_comm]⟩,by intro a x;ext i k;/-> a : ℝ;  x : X;  i : I;  k : Fin 3  ⊢ ({ toFun := fun x i => mi (x i), map_add' := ⋯ }.toFun (a • x) i).ofLp k = (((RingHom.id ℝ) a • { toFun := fun x i => mi (x i), map_add' := ⋯ }.toFun x) i).ofLp k -/ fin_cases k <;> simp [mi]⟩
  let b : X := fun _=>!₂[0,0,30]
  have e (x) : L x+b=fun i=>rf (x i) := by ext i k;fin_cases k <;> simp [L,b,mi,rf];/-> i : I  ⊢ -(x i).ofLp 2 + 30 = 30 - (x i).ofLp 2 -/ ring
  have v (x) : L (L x+b)+b=x := by simp only [e];ext i k;/-> i : I;  k : Fin 3  ⊢ (rf (rf (x i))).ofLp k = (x i).ofLp k -/ fin_cases k <;> simp [rf]
  have D := cv L (fun x y a=>by rw [←v x,a,v]) b
  --> D : CV fun x => L x + b
  have p := transfer (l:=false) B (D.sm h) (by simp [Wall]) (by intro i a j b c d x;simp only [e];exact an i a j b c d fun i=>rf (x i)) c.s c.z
  --> p : Pos fun x => ∑ i, T (fun x => f (L x + b)) i x + (Ef true false θ x - E) * f (L x + b) ^ 2
  have P {g} (p:Pos g) : Pos fun x=>g (L x+b) := ⟨(D.i g).2 p.1,by obtain ⟨c,a,b⟩:=D.c;rw [b g];/-> e : ∀ (x : X), L x + b✝ = fun i => rf (x i);  v : ∀ (x : X), L (L x + b✝) + b✝ = x;  D : CV fun x => L x + b✝;  p✝ : Pos fun x => ∑ i, T (fun x => f (L x + b✝)) i x + (Ef true false θ x - E) * f (L x + b✝) ^ 2;  g : X → ℝ;  p : Pos g;  c : ℝ;  a : 0 < c;  b : ∀ (f : X → ℝ), ∫ (x : X), f (L x + b✝) = c * ∫ (x : X), f x  ⊢ 0 ≤ c * ∫ (x : X), g x -/ exact mul_nonneg a.le p.2⟩
  refine (((P p).add (transfer B h w an c.s c.z)).mul (c:=1/2) (by norm_num)).mono (qi _ h w) fun x=>?_
  --> x : X
  --> ⊢ 1 / 2 * (∑ i, T (fun x => f (L x + b)) i (L x + b) + (Ef true false θ (L x + b) - E) * f (L (L x + b) + b) ^ 2 + (∑ i, T f i x + (Ef true false θ x - E) * f x ^ 2)) ≤ Q false (E - 13 / 2 * C) univ f x
  have Le (i k) : L (ee i k)=(if k=2 then -1 else 1:ℝ)•ee i k := by
    ext j l;/-> j : I;  l : Fin 3  ⊢ (L (ee i k) j).ofLp l = (((if k = 2 then -1 else 1) • ee i k) j).ofLp l -/ by_cases a:j=i <;> fin_cases k <;> fin_cases l <;> simp [L,mi,ee,a]
  have t (i) : T (fun x=>f (L x+b)) i (L x+b)=T f i x := by simp only [T,h.ch,v,Le];/-> ⊢ ∑ x_1, (fderiv ℝ f x) ((if x_1 = 2 then -1 else 1) • ee i x_1) ^ 2 / 2 = ∑ k, (fderiv ℝ f x) (ee i k) ^ 2 / 2 -/ simp [Fin.sum_univ_three]
  simp only [t,v,Q]
  --> ⊢ 1 / 2 * (∑ x_1, T f x_1 x + (Ef true false θ (L x + b) - E) * f x ^ 2 + (∑ x_1, T f x_1 x + (Ef true false θ x - E) * f x ^ 2)) ≤ ∑ x_1, T f x_1 x + (Pot false (ind univ) x - (E - 13 / 2 * C)) * f x ^ 2
  have a := up1 c (L x+b)
  --> a : Ef true false θ (L x + b) ≤ Pot false (ind univ) (L x + b) + ∑ i, ev cu θ (((L x + b) i).ofLp 2)
  have q : Pot false (ind univ) (L x+b)=Pot false (ind univ) x := by rw [e];/-> ⊢ (Pot false (ind univ) fun i => rf (x i)) = Pot false (ind univ) x -/ simp [Pot,U,V,bi,rn,rr]
  have s : ∑ i,ev cu θ (x i 2)+∑ i,ev cu θ ((L x+b) i 2) ≤ 13*C := by
    rw [e];/-> ⊢ ∑ i, ev cu θ ((x i).ofLp 2) + ∑ i, ev cu θ (((fun i => rf (x i)) i).ofLp 2) ≤ 13 * C -/ simpa [rf,sum_add_distrib] using sum_le_sum (s:=univ) fun i _=>k (x i 2)
  rw [q] at a
  --> a : Ef true false θ (L x + b) ≤ Pot false (ind univ) x + ∑ i, ev cu θ (((L x + b) i).ofLp 2)
  linear_combination (f x^2/2)*(a+s+up1 c x)
lemma geo (y:Space) (a c:ℝ) (z:0<y 2) (p:0 ≤ c) (o:15 ≤ y 2 → c=0) : c/‖y-nu a‖-1/‖y-mi (nu a)‖ ≤ max 0 (c/(15-y 2)-1/(15+y 2)) := by
  rcases le_or_gt 15 (y 2) with h|h
  --> h : 15 ≤ y.ofLp 2
  · apply le_max_of_le_left;/-> ⊢ c / ‖y - nu a‖ - 1 / ‖y - mi (nu a)‖ ≤ 0 -/ simp [o h]
  --> h : y.ofLp 2 < 15
  have d : 15-y 2 ≤ ‖y-nu a‖ := by rw [norm_sub_rev];/-> ⊢ 15 - y.ofLp 2 ≤ ‖nu a - y‖ -/ exact (le_abs_self _).trans (zn (nu a-y))
  have e : ‖y-mi (nu a)‖^2=‖y-nu a‖^2+60*y 2 := by simp [EuclideanSpace.norm_sq_eq,Fin.sum_univ_three,mi,nu];/-> ⊢ (y.ofLp 0 - a) ^ 2 + y.ofLp 1 ^ 2 + (y.ofLp 2 + 15) ^ 2 = (y.ofLp 0 - a) ^ 2 + y.ofLp 1 ^ 2 + (y.ofLp 2 - 15) ^ 2 + 60 * y.ofLp 2 -/ ring
  have n := norm_nonneg (y-mi (nu a))
  --> n : 0 ≤ ‖y - mi (nu a)‖
  generalize ‖y-mi (nu a)‖=D at *;generalize ‖y-nu a‖=r at *;generalize y 2=t at *
  --> D : ℝ;  n : 0 ≤ D;  r t : ℝ;  z : 0 < t;  o : 15 ≤ t → c = 0;  h : t < 15;  d : 15 - t ≤ r
  --> e : D ^ 2 = r ^ 2 + 60 * t  ⊢ c / r - 1 / D ≤ max 0 (c / (15 - t) - 1 / (15 + t))
  have u : 0<15-t := by linarith
  have rp : 0<r := by linarith
  have s := pow_le_pow_left₀ u.le d 2
  --> s : (15 - t) ^ 2 ≤ r ^ 2
  have l : 15+t ≤ D := le_of_sq_le_sq (by nlinarith) n
  have Dp : 0<D := by linarith
  have m : D*(15-t) ≤ r*(15+t) := le_of_sq_le_sq (by rw [mul_pow,e];nlinarith [mul_le_mul_of_nonneg_left s z.le]) (by positivity)
  calc _  ≤  (c/(15-t)-1/(15+t))*((15+t)/D) := by field_simp;/-> ⊢ (c * D - r) * (15 - t) ≤ r * (c * (15 + t) - (15 - t)) -/ nlinarith [mul_le_mul_of_nonneg_left m p]
    _  ≤  max 0 (c/(15-t)-1/(15+t))*1 := mul_le_mul (le_max_right _ _) ((div_le_one Dp).2 l) (by positivity) (le_max_left _ _)
    _ = _ := mul_one _
lemma off (i:I) (g:I → ℝ) : (∑ j,if j=i then 0 else g j)=∑ j,g j-g i := by simp [sum_ite,filter_ne']
lemma lower {θ C E} (c:Cut θ) (k:∀z,0<z → ev cl θ z ≤ C) (B:Bd false E univ) : Bd true (E-13*C) univ := by
  intro f h w an
  --> f : X → ℝ;  h : Sm f;  w : Wall true univ f;  an : Anti univ f  ⊢ Pos (Q true (E - 13 * C) univ f)
  have P := transfer B h w an c.s c.z
  --> P : Pos fun x => ∑ i, T f i x + (Ef false true θ x - E) * f x ^ 2
  refine ⟨qi _ h w,P.2.trans (integral_mono_ae P.1 (qi _ h w) ?_)⟩
  --> ⊢ (fun x => ∑ i, T f i x + (Ef false true θ x - E) * f x ^ 2) ≤ᵐ[volume] Q true (E - 13 * C) univ f
  have ae : ∀ᵐ x:X,∀i j,j≠i → x i-x j≠0 := by
    simp only [Filter.eventually_all]
    --> ⊢ ∀ (i i_1 : I), i_1 ≠ i → ∀ᵐ (x : X), x i - x i_1 ≠ 0
    intro i j n
    --> i j : I;  n : j ≠ i  ⊢ ∀ᵐ (x : X), x i - x j ≠ 0
    let L : X→ₗ[ℝ]Space := LinearMap.proj (R:=ℝ) (φ:=fun _:I=>Space) i-LinearMap.proj j
    refine measure_eq_zero_iff_ae_notMem.1 (Measure.addHaar_submodule volume L.ker fun e=>?_)
    --> e : L.ker = ⊤  ⊢ False
    have : ee i 2∈L.ker := by rw [e];/-> ⊢ ee i 2 ∈ ⊤ -/ trivial
    simp [L,ee,n] at this
  filter_upwards [ae] with x ae
  --> x : X;  ae : ∀ (i j : I), j ≠ i → x i - x j ≠ 0
  --> ⊢ ∑ i, T f i x + (Ef false true θ x - E) * f x ^ 2 ≤ Q true (E - 13 * C) univ f x
  by_cases n:f x=0
  --> n : f x = 0
  · simp [Q,n]
  --> n : ¬f x = 0
  have z (i) := w rfl i (mem_univ _) x n
  --> z : ∀ (i : I), 0 < (x i).ofLp 2
  suffices a : Ef false true θ x ≤ Pot true (ind univ) x+13*C by unfold Q;/-> a : Ef false true θ x ≤ Pot true (ind univ) x + 13 * C  ⊢ … ≤ ∑ i, T f i x + (Pot true (ind univ) x - (E - 13 * C)) * f x ^ 2 -/ linear_combination f x^2*a
  let s (i:I) := Real.sin (θ (x i 2))^2
  have s0 (i) : 0 ≤ s i := sq_nonneg _
  have s1 (i) : s i ≤ 1 := Real.sin_sq_le_one _
  let g i := s i^2/x i 2/8
  have p (i j) : (if j=i then 0 else s i*s j*V false (x i) (x j)) ≤ if j=i then 0 else V true (x i) (x j)+g i+g j := by
    split_ifs with n;/-> n : j = i  ⊢ 0 ≤ 0 -/ rfl
    --> n : ¬j = i  ⊢ s i * s j * V false (x i) (x j) ≤ V true (x i) (x j) + g i + g j
    have zi := z i;have zj := z j
    --> zi : 0 < (x i).ofLp 2;  zj : 0 < (x j).ofLp 2
    have a : 1/‖x i-mi (x j)‖ ≤ 1/‖x i-x j‖ := one_div_le_one_div_of_le (norm_pos_iff.2 (ae i j n)) (by rw [nm,nm];apply Real.sqrt_le_sqrt;simp [mi];/-> ⊢ ((x i).ofLp 2 - (x j).ofLp 2) ^ 2 ≤ ((x i).ofLp 2 + (x j).ofLp 2) ^ 2 -/ nlinarith)
    have b : 1/‖x i-mi (x j)‖ ≤ 1/(x i 2+x j 2) := iz (by positivity) (by simp [mi])
    have d : s i*s j*(1/(x i 2+x j 2)) ≤ 2*(g i+g j) := by unfold g;field_simp;/-> ⊢ s i * s j * (x i).ofLp 2 * (x j).ofLp 2 * 8 ≤ ((x i).ofLp 2 + (x j).ofLp 2) * 2 * (s i ^ 2 * (x j).ofLp 2 + s j ^ 2 * (x i).ofLp 2) -/ nlinarith only [sq_nonneg (s i*x j 2-s j*x i 2),mul_nonneg (mul_pos zi zj).le (sq_nonneg (s i-s j))]
    simp only [V,bi,if_true,Bool.false_eq_true,if_false]
    --> ⊢ s i * s j * ((1 / ‖x i - x j‖ - 0 * (1 / ‖x i - mi (x j)‖)) / 2) ≤ (1 / ‖x i - x j‖ - 1 * (1 / ‖x i - mi (x j)‖)) / 2 + g i + g j
    linarith [mul_le_mul_of_nonneg_left a (sub_nonneg.2 (mul_le_one₀ (s1 i) (s0 j) (s1 j))),mul_le_mul_of_nonneg_left b (mul_nonneg (s0 i) (s0 j))]
  have q (i) : s i*U false (x i)+(∑ j,if j=i then 0 else s i*s j*V false (x i) (x j))+(deriv θ (x i 2)^2/2-bi true*(1-s i)*(1/x i 2/4-1/32)) ≤ (U true (x i)+∑ j,if j=i then 0 else V true (x i) (x j))+(C+∑ j,g j-13*g i) := by
    grw [sum_le_sum fun j _=>p i j]
    --> ⊢ (s i * U false (x i) + ∑ i_1, if i_1 = i then 0 else V true (x i) (x i_1) + g i + g i_1) + … ≤ …
    have G (a) := geo (x i) a (1-s i) (z i) (sub_nonneg.2 (s1 i)) fun h=>sub_eq_zero.2 (c.o _ h).symm
    --> G : ∀ (a : ℝ), (1 - s i) / ‖x i - nu a‖ - 1 / ‖x i - mi (nu a)‖ ≤ max 0 ((1 - s i) / (15 - (x i).ofLp 2) - 1 / (15 + (x i).ofLp 2))
    have K : cl _ (s i) _ ≤ C := k _ (z i)
    --> K : cl ((x i).ofLp 2) (s i) (deriv θ ((x i).ofLp 2)) ≤ C
    unfold cl at K
    --> K : deriv θ ((x i).ofLp 2) ^ 2 / 2 + 13 * max 0 ((1 - s i) / (15 - (x i).ofLp 2) - 1 / (15 + (x i).ofLp 2)) + (3 * s i ^ 2 + s i / 4) / (x i).ofLp 2 + (1 - s i) / 32 ≤ C
    simp only [off,sum_add_distrib,sum_const,card_univ,Fintype.card_fin,nsmul_eq_mul,U,ns,bi,if_true,Bool.false_eq_true,if_false,g]
    linear_combination K+4*G 1.533+8*G (-1.27)+G 4.026
  refine (sum_add_distrib.symm.le.trans (sum_le_sum (s:=univ) fun i _=>q i)).trans ?_
  --> ⊢ ∑ i, ((U true (x i) + ∑ j, if j = i then 0 else V true (x i) (x j)) + (C + ∑ j, g j - 13 * g i)) ≤ Pot true (ind univ) x + 13 * C
  rw [sum_add_distrib];simp only [Pot,iu,one_mul,add_le_add_iff_left]
  --> ⊢ ∑ x, (C + ∑ j, g j - 13 * g x) ≤ 13 * C
  simp [←mul_sum] <;> linarith
def NI := ns fun a=>ns fun b=>1/‖nu a-mi (nu b)‖/2
lemma nuc : nuclei=[(4,nu 1.533),(8,nu (-1.27)),(1,nu 4.026)] := rfl
lemma pot0 (x:X) : coulomb nuclei x=Pot false (ind univ) x := by
  let g (i j:I) := if j< i then 1/‖x i-x j‖ else 0
  have a (i j) : (if j=i then 0 else V false (x i) (x j))=(g i j+g j i)/2 := by
    rcases lt_trichotomy i j with h|h|h
    --> h : i < j
    · simp [g,V,bi,h,h.ne',h.not_gt,norm_sub_rev]
    --> h : i = j
    · simp [g,h]
    --> h : j < i
    · simp [g,V,bi,h,h.ne,h.not_gt]
  have b (i) : ∑ j∈Iio i,1/‖x i-x j‖=∑ j,g i j := by rw [←sum_filter];congr 1;ext;/-> ⊢ a✝ ∈ Iio i ↔ a✝ ∈ {a | a < i} -/ simp
  have c (y:Space) : (nuclei.map fun n=>n.1/‖y-n.2‖).sum= -U false y := by simp [nuc,U,bi,ns];/-> ⊢ 4 / ‖y - nu 1.533‖ + (8 / ‖y - nu (-1.27)‖ + ‖y - nu 4.026‖⁻¹) = 4 * ‖y - nu 1.533‖⁻¹ + 8 * ‖y - nu (-1.27)‖⁻¹ + ‖y - nu 4.026‖⁻¹ -/ ring
  simp only [coulomb,Pot,iu,one_mul,a,b,c,sub_neg_eq_add,sum_add_distrib,←sum_div]
  --> ⊢ ∑ x, ∑ j, g x j + ∑ x_1, U false (x x_1) = ∑ x_1, U false (x x_1) + (∑ x, ∑ x_1, g x x_1 + ∑ x, ∑ x_1, g x_1 x) / 2
  linarith [sum_comm (s:=univ) (t:=univ) (f:=g)]
lemma pot1 (x:X) (z:∀i,0<x i 2) : Pot true (ind univ) x=Pot false (ind univ) x+imageEnergy nuclei x+NI := by
  have d (i) : ‖x i-mi (x i)‖=2*x i 2 := by simp [nm,mi];rw [Real.sqrt_sq (by linarith [z i])];/-> ⊢ (x i).ofLp 2 + (x i).ofLp 2 = 2 * (x i).ofLp 2 -/ ring
  have a : Pot true (ind univ) x=Pot false (ind univ) x+∑ i,(ns (fun a=>1/‖x i-mi (nu a)‖)-(∑ j,1/‖x i-mi (x j)‖)/2) := by
    unfold Pot;rw [←sum_add_distrib];refine sum_congr rfl fun i _=>?_
    --> i : I;  x✝ : i ∈ univ
    --> ⊢ (ind univ i * U true (x i) + ∑ j, if j = i then 0 else ind univ i * ind univ j * V true (x i) (x j)) = (ind univ i * U false (x i) + ∑ j, if j = i then 0 else ind univ i * ind univ j * V false (x i) (x j)) + …
    simp only [off];simp [iu,U,V,bi,d,←sum_div];/-> ⊢ (-ns fun a => ‖x i - nu a‖⁻¹) + ((ns fun a => ‖x i - mi (nu a)‖⁻¹) - ((x i).ofLp 2)⁻¹ / 4) + ((∑ x_1, ‖x i - x x_1‖⁻¹ - ∑ x_1, ‖x i - mi (x x_1)‖⁻¹) / 2 - -(((x i).ofLp 2)⁻¹ * 2⁻¹) / 2) = (-ns fun a => ‖x i - nu a‖⁻¹) + (∑ x_1, ‖x i - x x_1‖⁻¹) / 2 + ((ns fun a => ‖x i - mi (nu a)‖⁻¹) - (∑ x_1, ‖x i - mi (x x_1)‖⁻¹) / 2) -/ ring
  have m (y:Space) : !₂[y 0,y 1,-y 2]=mi y := rfl
  rw [a]
  --> ⊢ Pot false (ind univ) x + ∑ i, ((ns fun a => 1 / ‖x i - mi (nu a)‖) - (∑ j, 1 / ‖x i - mi (x j)‖) / 2) = …
  simp only [imageEnergy,m,nuc,List.map_append,List.sum_append,List.map_ofFn,List.sum_ofFn,List.map_cons,List.map_nil,List.sum_cons,List.sum_nil,Function.comp,NI,ns,ms (nu _) (x _),div_eq_mul_inv,sum_add_distrib,sum_sub_distrib,←mul_sum,←sum_mul]
  ring
lemma bridge (S:Particles 13) (κ) (c:ℝ) (m:S.mass=fun _=>1) (al:∀f,S.Allowed f↔Wall κ univ f∧Anti univ f) (p:∀x:X,(κ=true → ∀i,0<x i 2) → S.potential x=Pot κ (ind univ) x+c) (E) : E∈lowerBounds (S.energy '' {f|S.IsState f}) ↔ Bd κ (E-c) univ := by
  have e {f} (h:Sm f) (w:Wall κ univ f) : S.energy f=(∫ x,Q κ (E-c) univ f x)+E*∫ x,f x^2 := by
    rw [←integral_const_mul,←integral_add (qi _ h w) (h.m.integrable_sq.const_mul E)]
    --> ⊢ S.energy f = ∫ (a : X), Q κ (E - c) univ f a + E * f a ^ 2
    refine integral_congr_ae (ae_of_all _ fun x=>?_)
    --> x : Fin 13 → Space
    --> ⊢ (fun x => kinetic S.mass f x + S.potential x * f x ^ 2) x = (fun a => Q κ (E - c) univ f a + E * f a ^ 2) x
    simp only [kinetic,m,Q,T,ee,mul_one]
    --> ⊢ ∑ x_1, ∑ x_2, (fderiv ℝ f x) (Pi.single x_1 (EuclideanSpace.single x_2 1)) ^ 2 / 2 + S.potential x * f x ^ 2 = ∑ i, ∑ k, (fderiv ℝ f x) (Pi.single i (EuclideanSpace.single k 1)) ^ 2 / 2 + (Pot κ (ind univ) x - (E - c)) * f x ^ 2 + E * f x ^ 2
    by_cases z:f x=0
    --> z : f x = 0
    · simp [z]
    --> z : ¬f x = 0
    rw [p x fun k i=>w k i (mem_univ _) x z];/-> ⊢ … + (Pot κ (ind univ) x + c) * f x ^ 2 = … -/ ring
  constructor
  swap
  --> ⊢ Bd κ (E - c) univ → E ∈ lowerBounds (S.energy '' {f | S.IsState f})
  · rintro B _ ⟨f,⟨s,k,a,n⟩,rfl⟩
    --> B : Bd κ (E - c) univ;  f : (Fin 13 → Space) → ℝ;  s : ContDiff ℝ (↑⊤) f;  k : HasCompactSupport f
    --> a : S.Allowed f;  n : ∫ (x : Fin 13 → Space), f x ^ 2 = 1  ⊢ E ≤ S.energy f
    rw [al] at a
    --> a : Wall κ univ f ∧ Anti univ f
    rw [e ⟨s,k⟩ a.1,n];/-> ⊢ E ≤ (∫ (x : X), Q κ (E - c) univ f x) + E * 1 -/ linarith [(B f ⟨s,k⟩ a.1 a.2).2]
  --> ⊢ E ∈ lowerBounds (S.energy '' {f | S.IsState f}) → Bd κ (E - c) univ
  intro B f h w an
  --> B : E ∈ lowerBounds (S.energy '' {f | S.IsState f});  f : X → ℝ;  h : Sm f;  w : Wall κ univ f
  --> an : Anti univ f  ⊢ Pos (Q κ (E - c) univ f)
  refine ⟨qi _ h w,?_⟩
  --> ⊢ 0 ≤ ∫ (x : X), Q κ (E - c) univ f x
  by_cases z:f=fun _=>0
  --> z : f = fun x => 0
  · simp [z,Q,T]
  --> z : ¬f = fun x => 0
  obtain ⟨x,z⟩ := Function.ne_iff.1 z
  --> x : X;  z : f x ≠ 0
  have n : 0<∫ x,f x^2 := integral_pos_of_integrable_nonneg_nonzero (x:=x) (h.s.continuous.pow 2) h.m.integrable_sq (fun _=>sq_nonneg _) (pow_ne_zero 2 z)
  obtain ⟨t,ht⟩ : ∃t:ℝ,t^2=(∫ x,f x^2)⁻¹ := ⟨_,Real.sq_sqrt (by positivity)⟩
  have s : Sm fun x=>t*f x := ⟨contDiff_const.mul h.s,h.k.mul_left⟩
  have W : Wall κ univ fun x=>t*f x := fun k i a x n=>w k i a x (right_ne_zero_of_mul n)
  have N : ∫ x,(t*f x)^2=1 := by simp only [mul_pow,integral_const_mul,ht,inv_mul_cancel₀ n.ne']
  have b := B ⟨_,⟨s.s,s.k,(al _).2 ⟨W,fun i a j b c d x=>by simp only [an i a j b c d,mul_neg]⟩,N⟩,rfl⟩
  --> b : E ≤ S.energy fun x => t * f x
  have q (x) : Q κ (E-c) univ (fun x=>t*f x) x=t^2*Q κ (E-c) univ f x := by
    simp [Q,T,((h.d x).const_mul t).fderiv,mul_pow,mul_div_assoc,←mul_sum];/-> ⊢ t ^ 2 * ∑ i, ∑ i_1, (fderiv ℝ f x) (ee i i_1) ^ 2 / 2 + (Pot κ (ind univ) x - (E - c)) * (t ^ 2 * f x ^ 2) = t ^ 2 * (∑ i, ∑ k, (fderiv ℝ f x) (ee i k) ^ 2 / 2 + (Pot κ (ind univ) x - (E - c)) * f x ^ 2) -/ ring
  rw [e s W,N] at b;simp only [q,integral_const_mul] at b
  --> b : E ≤ (t ^ 2 * ∫ (a : X), Q κ (E - c) univ f a) + E * 1
  exact nonneg_of_mul_nonneg_right (a:=t^2) (by linarith) (by rw [ht];/-> ⊢ 0 < (∫ (x : X), f x ^ 2)⁻¹ -/ positivity)
lemma infs {A B:Set ℝ} {l u:ℝ} (lp:0 ≤ l) (up:0 ≤ u) (p:∀E∈lowerBounds A,E-l∈lowerBounds B) (q:∀E∈lowerBounds B,E-u∈lowerBounds A) : sInf A-l ≤ sInf B := by
  have em {A B:Set ℝ} {l:ℝ} (p:∀E∈lowerBounds A,E-l∈lowerBounds B) (e:A=∅) : B=∅ :=
    Set.eq_empty_of_forall_notMem fun x h=>by linarith [p (x+l+1) (by simp [e]) h]
  rcases B.eq_empty_or_nonempty with e|n
  --> e : B = ∅
  · simp [e,em q e,lp]
  --> n : B.Nonempty
  by_cases b:BddBelow A
  --> b : BddBelow A
  · exact le_csInf n (p _ fun _ h=>csInf_le b h)
  --> b : ¬BddBelow A
  rw [Real.sInf_of_not_bddBelow b,Real.sInf_of_not_bddBelow (s:=B) fun ⟨E,h⟩=>b ⟨_,q E h⟩];/-> ⊢ 0 - l ≤ 0 -/ linarith
lemma both {l u:ℝ} (a:0 ≤ l+NI) (b:0 ≤ u-NI) (p:∀E,Bd false E univ → Bd true (E-l) univ) (q:∀E,Bd true E univ → Bd false (E-u) univ) : -(l+NI) ≤ quantity ∧ quantity ≤ u-NI := by
  have F := bridge (molecule 13 7 nuclei) false (nuclearRepulsion nuclei) rfl (by simp [molecule,Wall,Anti,Pauli]) (by simp [molecule,pot0])
  --> F : ∀ (E : ℝ), E ∈ lowerBounds ((molecule 13 7 nuclei).energy '' {f | (molecule 13 7 nuclei).IsState f}) ↔ Bd false (E - nuclearRepulsion nuclei) univ
  have G := bridge (aboveSurface 1 13 7 nuclei) true (nuclearRepulsion nuclei-NI) rfl (fun f=>⟨fun h=>⟨fun _ i _ x n=>h.2 x n i,fun i _ j _=>h.1 i j⟩,fun h=>⟨fun i j=>h.2 i (mem_univ _) j (mem_univ _),fun x n i=>h.1 rfl i (mem_univ _) x n⟩⟩) (by
    --> ⊢ ∀ (x : X), (true = true → ∀ (i : I), 0 < (x i).ofLp 2) → (aboveSurface 1 13 7 nuclei).potential x = Pot true (ind univ) x + (nuclearRepulsion nuclei - NI)
    intro x z
    --> x : X;  z : true = true → ∀ (i : I), 0 < (x i).ofLp 2
    change coulomb nuclei x+nuclearRepulsion nuclei+1*imageEnergy nuclei x=_
    --> ⊢ coulomb nuclei x + nuclearRepulsion nuclei + 1 * imageEnergy nuclei x = …
    rw [pot0,pot1 x (z rfl)];/-> ⊢ Pot false (ind univ) x + nuclearRepulsion nuclei + 1 * imageEnergy nuclei x = Pot false (ind univ) x + imageEnergy nuclei x + NI + (nuclearRepulsion nuclei - NI) -/ ring)
  --> G : ∀ (E : ℝ), E ∈ lowerBounds ((aboveSurface 1 13 7 nuclei).energy '' {f | (aboveSurface 1 13 7 nuclei).IsState f}) ↔ Bd true (E - (nuclearRepulsion nuclei - NI)) univ
  have P := fun E h=>(G (E-(l+NI))).2 (by convert p _ ((F E).1 h) using 1;/-> E : ℝ;  h : E ∈ lowerBounds ((molecule 13 7 nuclei).energy '' {f | (molecule 13 7 nuclei).IsState f})  ⊢ E - (l + NI) - (nuclearRepulsion nuclei - NI) = E - nuclearRepulsion nuclei - l -/ ring)
  --> P : ∀ E ∈ lowerBounds ((molecule 13 7 nuclei).energy '' {f | (molecule 13 7 nuclei).IsState f}), E - (l + NI) ∈ lowerBounds ((aboveSurface 1 13 7 nuclei).energy '' {f | (aboveSurface 1 13 7 nuclei).IsState f})
  have R := fun E h=>(F (E-(u-NI))).2 (by convert q _ ((G E).1 h) using 1;/-> E : ℝ;  h : E ∈ lowerBounds ((aboveSurface 1 13 7 nuclei).energy '' {f | (aboveSurface 1 13 7 nuclei).IsState f})  ⊢ E - (u - NI) - nuclearRepulsion nuclei = E - (nuclearRepulsion nuclei - NI) - u -/ ring)
  --> R : ∀ E ∈ lowerBounds ((aboveSurface 1 13 7 nuclei).energy '' {f | (aboveSurface 1 13 7 nuclei).IsState f}), E - (u - NI) ∈ lowerBounds ((molecule 13 7 nuclei).energy '' {f | (molecule 13 7 nuclei).IsState f})
  unfold quantity Particles.groundEnergy;/-> ⊢ -(l + NI) ≤ sInf ((aboveSurface 1 13 7 nuclei).energy '' {ψ | (aboveSurface 1 13 7 nuclei).IsState ψ}) - sInf ((molecule 13 7 nuclei).energy '' {ψ | (molecule 13 7 nuclei).IsState ψ}) ∧ sInf ((aboveSurface 1 13 7 nuclei).energy '' {ψ | (aboveSurface 1 13 7 nuclei).IsState ψ}) - sInf ((molecule 13 7 nuclei).energy '' {ψ | (molecule 13 7 nuclei).IsState ψ}) ≤ u - NI -/ constructor <;> linarith [infs a b P R,infs b a R P]
lemma ramp {L e:ℝ} (p:0<e) (l:2*e<L) : ∃r g:ℝ → ℝ,ContDiff ℝ (⊤:ℕ∞) r ∧ (∀z,HasDerivAt r (g z) z) ∧ (∀z,|g z| ≤ 1) ∧ (∀z ≤ 0,r z=0∧g z=0) ∧ (∀z,L+e ≤ z → r z=L∧g z=0) ∧ ∀z,0 ≤ z → z ≤ L+e → |r z-z| ≤ 2*e := by
  let s (z:ℝ) := Real.smoothTransition (z/e)
  have sc : ContDiff ℝ (⊤:ℕ∞) s := Real.smoothTransition.contDiff.comp (by fun_prop)
  have s0 (z) : 0 ≤ s z := Real.smoothTransition.nonneg _
  have s1 (z) : s z ≤ 1 := Real.smoothTransition.le_one _
  have sz (z) (h:z ≤ 0) : s z=0 := Real.smoothTransition.zero_of_nonpos (div_nonpos_of_nonpos_of_nonneg h p.le)
  have so (z) (h:e ≤ z) : s z=1 := Real.smoothTransition.one_of_one_le ((one_le_div p).2 h)
  let R z := ∫ t in (0:ℝ)..z,s t
  have d (z) : HasDerivAt R (s z) z := (sc.continuous.integral_hasStrictDerivAt 0 z).hasDerivAt
  have c : ContDiff ℝ (⊤:ℕ∞) R := contDiff_infty_iff_deriv.2 ⟨fun z=>(d z).differentiableAt,by rwa [funext fun z=>(d z).deriv]⟩
  have R0 : R 0=0 := by simp [R]
  clear_value R s
  have mv (a b) (h:a ≤ b) : ∃t,a ≤ t∧t ≤ b∧R b-R a=s t*(b-a) := by
    rcases h.eq_or_lt with h|h
    --> h : a = b
    · exact ⟨a,by simp [h]⟩
    --> h : a < b
    obtain ⟨t,m,k⟩ := exists_hasDerivAt_eq_slope R s h c.continuous.continuousOn fun z _=>d z
    --> t : ℝ;  m : t ∈ Set.Ioo a b;  k : s t = (R b - R a) / (b - a)
    exact ⟨t,m.1.le,m.2.le,by rw [k,div_mul_cancel₀ _ (sub_pos.2 h).ne']⟩
  have Z (z) (h:z ≤ 0) : R z=0 := by obtain ⟨t,_,a,b⟩:=mv z 0 h;rw [sz t a] at b;/-> t : ℝ;  left✝ : z ≤ t;  a : t ≤ 0;  b : R 0 - R z = 0 * (0 - z) -/ linarith
  have O (a b) (k:e ≤ a) (h:a ≤ b) : R b-R a=b-a := by obtain ⟨t,u,_,v⟩:=mv a b h;/-> t : ℝ;  u : a ≤ t;  left✝ : t ≤ b;  v : R b - R a = s t * (b - a) -/ rw [v,so t (k.trans u),one_mul]
  have B (z) (h:0 ≤ z) : 0 ≤ R z∧R z ≤ z := by obtain ⟨t,_,_,b⟩:=mv 0 z h;/-> t : ℝ;  left✝¹ : 0 ≤ t;  left✝ : t ≤ z;  b : R z - R 0 = s t * (z - 0) -/ constructor <;> nlinarith [s0 t,s1 t]
  refine ⟨fun z=>R z-R (z-L),fun z=>s z-s (z-L),by fun_prop,fun z=>(d z).sub ((d _).comp_sub_const z L),fun z=>?_,fun z h=>?_,fun z h=>?_,fun z h k=>?_⟩ <;> beta_reduce
  --> z : ℝ  ⊢ |s z - s (z - L)| ≤ 1
  · rw [abs_le];/-> ⊢ -1 ≤ s z - s (z - L) ∧ s z - s (z - L) ≤ 1 -/ constructor <;> linarith [s0 z,s1 z,s0 (z-L),s1 (z-L)]
  --> z : ℝ;  h : z ≤ 0  ⊢ R z - R (z - L) = 0 ∧ s z - s (z - L) = 0
  · have k : z-L ≤ 0 := by linarith
    simp [Z _ h,Z _ k,sz _ h,sz _ k]
  --> z : ℝ;  h : L + e ≤ z  ⊢ R z - R (z - L) = L ∧ s z - s (z - L) = 0
  · rw [O,so,so] <;> first | linarith | simp
  --> z : ℝ;  h : 0 ≤ z;  k : z ≤ L + e  ⊢ |R z - R (z - L) - z| ≤ 2 * e
  have a : z-e ≤ R z := by
    rcases le_total e z with u|u
    --> u : e ≤ z
    · linarith [O e z le_rfl u,B e p.le]
    --> u : z ≤ e
    linarith [B z h]
  have b : 0 ≤ R (z-L)∧R (z-L) ≤ e := by
    rcases le_total (z-L) 0 with u|u
    --> u : z - L ≤ 0
    · simp [Z _ u,p.le]
    --> u : 0 ≤ z - L
    constructor <;> linarith [B _ u]
  rw [abs_le];/-> ⊢ -(2 * e) ≤ R z - R (z - L) - z ∧ R z - R (z - L) - z ≤ 2 * e -/ constructor <;> linarith [B z h]
def Cell (z s d t p q:ℝ) := 0  ≤  t ∧ t  ≤  z ∧ z  ≤  t+0.000002 ∧ Real.sin p^2-0.00004  ≤  s ∧ s  ≤  (|Real.sin p|+0.00002)^2 ∧ d^2  ≤  (|q|+0.00002)^2 ∧ s  ≤  (2*z)^2
lemma lip {f g:ℝ → ℝ} {c:ℝ} (d:∀x,HasDerivAt f (g x) x) (b:∀x,|g x|  ≤  c) (x y) : |f x-f y|  ≤  c*|x-y| :=
  convex_univ.norm_image_sub_le_of_norm_hasDerivWithin_le (fun x _=>(d x).hasDerivWithinAt) (fun x _=>b x) trivial trivial
lemma cut (L a b:ℝ) (N:ℕ) (l:4.8  ≤  L) (l2:L  ≤  14.9) (ha:|a|  ≤  1/4) (hb:|b|  ≤  1/4) (hn:L+0.000002<N*0.000002) : ∃θ,Cut θ ∧ (∀z  ≤  0,deriv θ z=0) ∧ (∀z,L+0.000002  ≤  z  →  Real.sin (θ z)=1 ∧ deriv θ z=0) ∧ ∀z,0<z  →  z  ≤  L+0.000002  →  ∃i<N,Cell z (Real.sin (θ z)^2) (deriv θ z) (i*0.000002) (Numerics.P L a b (i*0.000002)) (Numerics.D L a b (i*0.000002)) := by
  obtain ⟨r,g,s,d,g1,Z,O,M⟩ := ramp (L:=L) (e:=0.000002) (by norm_num) (by linarith)
  --> r g : ℝ → ℝ;  s : ContDiff ℝ (↑⊤) r;  d : ∀ (z : ℝ), HasDerivAt r (g z) z;  g1 : ∀ (z : ℝ), |g z| ≤ 1
  --> Z : ∀ z ≤ 0, r z = 0 ∧ g z = 0;  O : ∀ (z : ℝ), L + 2e-6 ≤ z → r z = L ∧ g z = 0
  --> M : ∀ (z : ℝ), 0 ≤ z → z ≤ L + 2e-6 → |r z - z| ≤ 2 * 2e-6
  have lp : 0<L := by linarith
  let k := Real.pi/L
  have k1 : |k|  ≤  1 := by rw [abs_of_pos (by positivity),div_le_one lp];/-> ⊢ Real.pi ≤ L -/ linarith [Real.pi_le_four]
  let P := Numerics.P L a b
  let D := Numerics.D L a b
  have u (z:ℝ) := (hasDerivAt_id' z).const_mul k
  --> u : ∀ (z : ℝ), HasDerivAt (fun y => k * y) (k * 1) z
  have dp (z) : HasDerivAt P (D z) z := ((((u z).div_const 2).fun_add ((u z).sin.const_mul a)).fun_add (((u z).const_mul 2).sin.const_mul b)).congr_deriv (by simp only [D,Numerics.D,k];/-> z : ℝ  ⊢ Real.pi / L * 1 / 2 + a * (Real.cos (Real.pi / L * z) * (Real.pi / L * 1)) + b * (Real.cos (2 * (Real.pi / L * z)) * (2 * (Real.pi / L * 1))) = Real.pi / L * (0.5 + a * Real.cos (Real.pi / L * z) + 2 * b * Real.cos (2 * (Real.pi / L * z))) -/ ring)
  have dd (z) := ((((u z).cos.const_mul a).const_add 0.5).fun_add (((u z).const_mul 2).cos.const_mul (2*b))).const_mul k
  --> dd : ∀ (z : ℝ), HasDerivAt (fun y => k * (0.5 + a * Real.cos (k * y) + 2 * b * Real.cos (2 * (k * y)))) (k * (a * (-Real.sin (k * z) * (k * 1)) + 2 * b * (-Real.sin (2 * (k * z)) * (2 * (k * 1))))) z
  have db (z) : |D z|  ≤  2 := by
    change |k*(0.5+a*Real.cos _+2*b*Real.cos _)|  ≤  2
    --> ⊢ |k * (0.5 + a * Real.cos (Real.pi / L * z) + 2 * b * Real.cos (2 * (Real.pi / L * z)))| ≤ 2
    grw [abs_mul,abs_add_three];simp only [abs_mul]
    --> ⊢ |k| * (|0.5| + |a| * |Real.cos (Real.pi / L * z)| + |2| * |b| * |Real.cos (2 * (Real.pi / L * z))|) ≤ 2
    grw [k1,ha,hb,Real.abs_cos_le_one,Real.abs_cos_le_one];/-> ⊢ 1 * (|0.5| + 1 / 4 * 1 + |2| * (1 / 4) * 1) ≤ 2 -/ norm_num
  have ld := lip (f:=D) (c:=2) dd (fun z=>by
    --> z : ℝ
    --> ⊢ |k * (a * (-Real.sin (k * z) * (k * 1)) + 2 * b * (-Real.sin (2 * (k * z)) * (2 * (k * 1))))| ≤ 2
    grw [abs_mul,abs_add_le];simp only [abs_mul,abs_neg]
    --> ⊢ |k| * (|a| * (|Real.sin (k * z)| * (|k| * |1|)) + |2| * |b| * (|Real.sin (2 * (k * z))| * (|2| * (|k| * |1|)))) ≤ 2
    grw [k1,ha,hb,Real.abs_sin_le_one,Real.abs_sin_le_one];norm_num;/-> ⊢ 1 / 4 * |k| + 1 / 2 * (2 * |k|) ≤ 2 -/ linarith)
  --> ld : ∀ (x y : ℝ), |D x - D y| ≤ 2 * |x - y|
  have dt (z) : HasDerivAt (fun z=>P (r z)) (D (r z)*g z) z := (dp _).comp z (d z)
  have P0 : P 0=0 := by simp [P,Numerics.P]
  have PL : P L=Real.pi/2 := by simp [P,Numerics.P,lp.ne']
  refine ⟨fun z=>P (r z),⟨by simp only [P,Numerics.P];fun_prop,fun z h=>by simp [Z z h,P0],fun z h=>by simp [O z (by linarith),PL]⟩,fun z h=>by simp [(dt z).deriv,Z z h],fun z h=>by simp [(dt z).deriv,O z h,PL],fun z p q=>?_⟩
  --> z : ℝ;  p : 0 < z;  q : z ≤ L + 2e-6
  --> ⊢ ∃ i < N, Cell z (Real.sin ((fun z => P (r z)) z) ^ 2) (deriv (fun z => P (r z)) z) (↑i * 2e-6) (Numerics.P L a b (↑i * 2e-6)) (Numerics.D L a b (↑i * 2e-6))
  obtain ⟨i,i1,i2⟩ : ∃i:ℕ,(i:ℝ)  ≤  z*500000 ∧ z*500000< i+1 := ⟨_,Nat.floor_le (by positivity),Nat.lt_floor_add_one _⟩
  refine ⟨i,(Nat.cast_lt (α:=ℝ)).1 (by linarith),by positivity,by linarith,by linarith,?_⟩
  --> ⊢ Real.sin (Numerics.P L a b (↑i * 2e-6)) ^ 2 - 4e-5 ≤ Real.sin ((fun z => P (r z)) z) ^ 2 ∧ Real.sin ((fun z => P (r z)) z) ^ 2 ≤ (|Real.sin (Numerics.P L a b (↑i * 2e-6))| + 2e-5) ^ 2 ∧ deriv (fun z => P (r z)) z ^ 2 ≤ (|Numerics.D L a b (↑i * 2e-6)| + 2e-5) ^ 2 ∧ Real.sin ((fun z => P (r z)) z) ^ 2 ≤ (2 * z) ^ 2
  have m : |r z-i*0.000002|  ≤  0.00001 := by have:=abs_le.1 (M z p.le q);rw [abs_le];/-> this : -(2 * 2e-6) ≤ r z - z ∧ r z - z ≤ 2 * 2e-6  ⊢ -1e-5 ≤ r z - ↑i * 2e-6 ∧ r z - ↑i * 2e-6 ≤ 1e-5 -/ constructor <;> linarith
  generalize (i:ℝ)*0.000002=t at *
  --> t : ℝ;  m : |r z - t| ≤ 1e-5
  --> ⊢ Real.sin (Numerics.P L a b t) ^ 2 - 4e-5 ≤ Real.sin ((fun z => P (r z)) z) ^ 2 ∧ Real.sin ((fun z => P (r z)) z) ^ 2 ≤ (|Real.sin (Numerics.P L a b t)| + 2e-5) ^ 2 ∧ deriv (fun z => P (r z)) z ^ 2 ≤ (|Numerics.D L a b t| + 2e-5) ^ 2 ∧ …
  have e : |Real.sin (P (r z))-Real.sin (P t)|  ≤  0.00002 := by grw [Real.abs_sin_sub_sin_le,lip dp db,m];/-> ⊢ 2 * 1e-5 ≤ 2e-5 -/ norm_num
  have S {x y:ℝ} (h:|x|  ≤  y) : x^2  ≤  y^2 := sq_le_sq.2 (h.trans (le_abs_self _))
  beta_reduce
  --> ⊢ … ≤ Real.sin (P (r z)) ^ 2 ∧ Real.sin (P (r z)) ^ 2 ≤ … ∧ … ∧ Real.sin (P (r z)) ^ 2 ≤ (2 * z) ^ 2
  refine ⟨?_,S ?_,S ?_,S ?_⟩
  --> ⊢ Real.sin (Numerics.P L a b t) ^ 2 - 4e-5 ≤ Real.sin (P (r z)) ^ 2
  · have : |Real.sin (P (r z))^2-Real.sin (P t)^2|  ≤  0.00004 := by
      grw [sq_sub_sq,abs_mul,e,abs_add_le,Real.abs_sin_le_one,Real.abs_sin_le_one];/-> ⊢ (1 + 1) * 2e-5 ≤ 4e-5 -/ norm_num
    linarith [(abs_le.1 this).1]
  --> ⊢ |Real.sin (P (r z))| ≤ |Real.sin (Numerics.P L a b t)| + 2e-5
  · linarith [(abs_sub_abs_le_abs_sub _ _).trans e]
  --> ⊢ |deriv (fun z => P (r z)) z| ≤ |Numerics.D L a b t| + 2e-5
  · grw [(dt z).deriv,abs_mul,g1];change _  ≤  |D t|+_;/-> ⊢ |D (r z)| * 1 ≤ |D t| + 2e-5 -/ linarith [(abs_sub_abs_le_abs_sub _ _).trans (ld (r z) t)]
  --> ⊢ |Real.sin (P (r z))| ≤ 2 * z
  · have := lip (c:=2) dt (fun z=>by grw [abs_mul,db,g1];norm_num) z 0
    --> this : |P (r z) - P (r 0)| ≤ 2 * |z - 0|
    exact Real.abs_sin_le_abs.trans (by simpa [Z 0 le_rfl,P0,abs_of_pos p] using this)
lemma cm {z w:ℝ} (p:4  ≤  w) (h:w  ≤  z) : cu z 1 0  ≤  13*(1/(15+w)) := by
  have : 0<1/z := one_div_pos.2 (by linarith)
  have : 1/(15+z)  ≤  1/(15+w) := by gcongr
  simp only [cu,sub_self,zero_div];/-> ⊢ 0 ^ 2 / 2 + 13 * 0 + 13 * (1 / (15 + z)) - 1 / z / 4 ≤ 13 * (1 / (15 + w)) -/ linarith
theorem main : Facts → Claim (-5.868575) ∧ ¬Claim (5.1082) := by
  rintro ⟨n,fu,fl,_⟩
  --> n : |4 * Numerics.nj 1.533 + 8 * Numerics.nj (-1.27) + Numerics.nj 4.026 - 2.80752| ≤ 1e-5
  --> fu : ∀ i < 2409102, Numerics.fu (↑i * 2e-6) (Numerics.P 4.8182 (-0.165487) 94875e-6 (↑i * 2e-6)) (Numerics.D 4.8182 (-0.165487) 94875e-6 (↑i * 2e-6)) ≤ 1.2178
  --> fl : ∀ i < 7450002, Numerics.fl (↑i * 2e-6) (Numerics.P 14.9 0.203772 0.146388 (↑i * 2e-6)) (Numerics.D 14.9 0.203772 0.146388 (↑i * 2e-6)) ≤ 0.235465
  --> right✝ : True
  have ni (a b) : 1/‖nu a-mi (nu b)‖/2=Numerics.ni a b := by simp [nm,nu,mi,Numerics.ni];/-> ⊢ √((a - b) ^ 2 + (15 + 15) ^ 2) = √((a - b) ^ 2 + 900) -/ norm_num
  have N : |NI-2.80752|  ≤  0.00001 := by simp only [NI,ni];/-> ⊢ |(ns fun a => ns fun b => Numerics.ni a b) - 2.80752| ≤ 1e-5 -/ exact n
  rw [abs_le] at N
  --> N : -1e-5 ≤ NI - 2.80752 ∧ NI - 2.80752 ≤ 1e-5
  have lo (E) : Bd false E univ  →  Bd true (E-13*0.235465) univ := by
    obtain ⟨θ,c,_,O,M⟩ := cut 14.9 0.203772 0.146388 7450002 (by norm_num) (by norm_num) (by norm_num) (by norm_num) (by norm_num)
    --> θ : ℝ → ℝ;  c : Cut θ;  left✝ : ∀ z ≤ 0, deriv θ z = 0
    --> O : ∀ (z : ℝ), 14.9 + 2e-6 ≤ z → Real.sin (θ z) = 1 ∧ deriv θ z = 0
    --> M : ∀ (z : ℝ), 0 < z → z ≤ 14.9 + 2e-6 → ∃ i < 7450002, Cell z (Real.sin (θ z) ^ 2) (deriv θ z) (↑i * 2e-6) (Numerics.P 14.9 0.203772 0.146388 (↑i * 2e-6)) (Numerics.D 14.9 0.203772 0.146388 (↑i * 2e-6))
    refine lower c fun z p=>?_
    --> z : ℝ;  p : 0 < z  ⊢ ev cl θ z ≤ 0.235465
    rcases le_total (14.9+0.000002) z with h|h
    --> h : 14.9 + 2e-6 ≤ z
    · have : 0  ≤  15+z := by linarith
      simp [ev,cl,O z h,this];rw [div_le_iff₀ p];/-> ⊢ 3 + 4⁻¹ ≤ 0.235465 * z -/ linarith
    --> h : z ≤ 14.9 + 2e-6
    obtain ⟨i,m,t0,t1,t2,a,b,d,e⟩ := M z p h
    --> i : ℕ;  m : i < 7450002;  t0 : 0 ≤ ↑i * 2e-6;  t1 : ↑i * 2e-6 ≤ z;  t2 : z ≤ ↑i * 2e-6 + 2e-6
    --> a : Real.sin (Numerics.P 14.9 0.203772 0.146388 (↑i * 2e-6)) ^ 2 - 4e-5 ≤ Real.sin (θ z) ^ 2
    --> b : Real.sin (θ z) ^ 2 ≤ (|Real.sin (Numerics.P 14.9 0.203772 0.146388 (↑i * 2e-6))| + 2e-5) ^ 2
    --> d : deriv θ z ^ 2 ≤ (|Numerics.D 14.9 0.203772 0.146388 (↑i * 2e-6)| + 2e-5) ^ 2
    --> e : Real.sin (θ z) ^ 2 ≤ (2 * z) ^ 2
    refine le_trans ?_ (fl i (by simpa using m))
    --> ⊢ ev cl θ z ≤ Numerics.fl (↑i * 2e-6) (Numerics.P 14.9 0.203772 0.146388 (↑i * 2e-6)) (Numerics.D 14.9 0.203772 0.146388 (↑i * 2e-6))
    have s0 := sq_nonneg (Real.sin (θ z));have s1 := Real.sin_sq_le_one (θ z)
    --> s0 : 0 ≤ Real.sin (θ z) ^ 2;  s1 : Real.sin (θ z) ^ 2 ≤ 1
    simp only [ev,cl,Numerics.fl]
    generalize Real.sin (θ z)^2=s at *
    --> s : ℝ;  a : Real.sin (Numerics.P 14.9 0.203772 0.146388 (↑i * 2e-6)) ^ 2 - 4e-5 ≤ s
    --> b : s ≤ (|Real.sin (Numerics.P 14.9 0.203772 0.146388 (↑i * 2e-6))| + 2e-5) ^ 2;  e : s ≤ (2 * z) ^ 2
    --> s0 : 0 ≤ s;  s1 : s ≤ 1  ⊢ (long)
    generalize (i:ℝ)*0.000002=t at *
    --> t : ℝ;  t0 : 0 ≤ t;  t1 : t ≤ z;  t2 : z ≤ t + 2e-6
    --> d : deriv θ z ^ 2 ≤ (|Numerics.D 14.9 0.203772 0.146388 t| + 2e-5) ^ 2
    --> a : Real.sin (Numerics.P 14.9 0.203772 0.146388 t) ^ 2 - 4e-5 ≤ s
    --> b : s ≤ (|Real.sin (Numerics.P 14.9 0.203772 0.146388 t)| + 2e-5) ^ 2  ⊢ (long)
    generalize Real.sin (Numerics.P _ _ _ t)=v at *
    --> v : ℝ;  a : v ^ 2 - 4e-5 ≤ s;  b : s ≤ (|v| + 2e-5) ^ 2
    --> ⊢ deriv θ z ^ 2 / 2 + 13 * max 0 ((1 - s) / (15 - z) - 1 / (15 + z)) + (3 * s ^ 2 + s / 4) / z + (1 - s) / 32 ≤ (|Numerics.D 14.9 0.203772 0.146388 t| + 2e-5) ^ 2 / 2 + 13 * max 0 ((1 - (v ^ 2 - 4e-5)) / (15 - (t + 2e-6)) - 1 / (15 + (t + 2e-6))) + (3 * ((|v| + 2e-5) ^ 2) ^ 2 + (|v| + 2e-5) ^ 2 / 4) / max t 2e-6 + 3e-5 + (1 - (v ^ 2 - 4e-5)) / 32
    generalize (|v|+0.00002)^2=H at *
    --> H : ℝ;  b : s ≤ H  ⊢ … ≤ … + (3 * H ^ 2 + H / 4) / max t 2e-6 + 3e-5 + (1 - (v ^ 2 - 4e-5)) / 32
    have H0 := s0.trans b
    --> H0 : 0 ≤ H
    have A : (3*s^2+s/4)/z  ≤  (3*H^2+H/4)/max t 0.000002+0.00003 := by
      rcases le_total z 0.000002 with k|k
      --> k : z ≤ 2e-6
      · refine le_add_of_nonneg_of_le (by positivity) ?_
        --> ⊢ (3 * s ^ 2 + s / 4) / z ≤ 3e-5
        rw [div_le_iff₀ p];/-> ⊢ 3 * s ^ 2 + s / 4 ≤ 3e-5 * z -/ nlinarith only [k,p,e,s0,s1]
      --> k : 2e-6 ≤ z
      refine le_add_of_le_of_nonneg ?_ (by norm_num)
      --> ⊢ (3 * s ^ 2 + s / 4) / z ≤ (3 * H ^ 2 + H / 4) / max t 2e-6
      have := max_le t1 k
      --> this : max t 2e-6 ≤ z
      gcongr
    have B : max 0 ((1-s)/(15-z)-1/(15+z))  ≤  max 0 ((1-(v^2-0.00004))/(15-(t+0.000002))-1/(15+(t+0.000002))) := by gcongr <;> linarith
    linarith
  have up (E) : Bd true E univ  →  Bd false (E-13/2*1.2178) univ := by
    obtain ⟨θ,c,Z,O,M⟩ := cut 4.8182 (-0.165487) 0.094875 2409102 (by norm_num) (by norm_num) (by norm_num) (by norm_num) (by norm_num)
    --> θ : ℝ → ℝ;  c : Cut θ;  Z : ∀ z ≤ 0, deriv θ z = 0
    --> O : ∀ (z : ℝ), 4.8182 + 2e-6 ≤ z → Real.sin (θ z) = 1 ∧ deriv θ z = 0
    --> M : ∀ (z : ℝ), 0 < z → z ≤ 4.8182 + 2e-6 → ∃ i < 2409102, Cell z (Real.sin (θ z) ^ 2) (deriv θ z) (↑i * 2e-6) (Numerics.P 4.8182 (-0.165487) 94875e-6 (↑i * 2e-6)) (Numerics.D 4.8182 (-0.165487) 94875e-6 (↑i * 2e-6))
    have o (z) (h:4.8182+0.000002  ≤  (z:ℝ)) : ev cu θ z=cu z 1 0 := by simp [ev,O z h]
    have K (z:ℝ) (l:z  ≤  15) : ev cu θ z+ev cu θ (30-z)  ≤  1.2178 := by
      rw [o (30-z) (by linarith)]
      --> ⊢ ev cu θ z + cu (30 - z) 1 0 ≤ 1.2178
      rcases le_or_gt z 0 with p|p
      --> p : z ≤ 0
      · have : 1/(15-z)  ≤  1/15 := by gcongr;/-> ⊢ 15 ≤ 15 - z -/ linarith
        have e : ev cu θ z=13*(1/(15-z)) := by simp [ev,cu,Z z p,c.z z p]
        linarith [cm (z:=30-z) (w:=30) (by norm_num) (by linarith)]
      --> p : 0 < z
      rcases le_total (4.8182+0.000002) z with h|h
      --> h : 4.8182 + 2e-6 ≤ z
      · linarith [o z h,cm (z:=30-z) (w:=15) (by norm_num) (by linarith),cm (z:=z) le_rfl (by linarith)]
      --> h : z ≤ 4.8182 + 2e-6
      obtain ⟨i,m,t0,t1,t2,a,b,d,e⟩ := M z p h
      --> i : ℕ;  m : i < 2409102;  t0 : 0 ≤ ↑i * 2e-6;  t1 : ↑i * 2e-6 ≤ z;  t2 : z ≤ ↑i * 2e-6 + 2e-6
      --> a : Real.sin (Numerics.P 4.8182 (-0.165487) 94875e-6 (↑i * 2e-6)) ^ 2 - 4e-5 ≤ Real.sin (θ z) ^ 2
      --> b : Real.sin (θ z) ^ 2 ≤ (|Real.sin (Numerics.P 4.8182 (-0.165487) 94875e-6 (↑i * 2e-6))| + 2e-5) ^ 2
      --> d : deriv θ z ^ 2 ≤ (|Numerics.D 4.8182 (-0.165487) 94875e-6 (↑i * 2e-6)| + 2e-5) ^ 2
      --> e : Real.sin (θ z) ^ 2 ≤ (2 * z) ^ 2
      refine le_trans ?_ (fu i (by simpa using m))
      --> ⊢ ev cu θ z + cu (30 - z) 1 0 ≤ Numerics.fu (↑i * 2e-6) (Numerics.P 4.8182 (-0.165487) 94875e-6 (↑i * 2e-6)) (Numerics.D 4.8182 (-0.165487) 94875e-6 (↑i * 2e-6))
      have s0 := sq_nonneg (Real.sin (θ z));have s1 := Real.sin_sq_le_one (θ z)
      --> s0 : 0 ≤ Real.sin (θ z) ^ 2;  s1 : Real.sin (θ z) ^ 2 ≤ 1
      have := max_le s0 a
      --> this : max 0 (Real.sin (Numerics.P 4.8182 (-0.165487) 94875e-6 (↑i * 2e-6)) ^ 2 - 4e-5) ≤ Real.sin (θ z) ^ 2
      rw [show cu (30-z) 1 0=13/(15+(30-z))-1/(30-z)/4 by unfold cu;ring,←add_sub_assoc]
      --> ⊢ ev cu θ z + 13 / (15 + (30 - z)) - 1 / (30 - z) / 4 ≤ …
      simp only [ev,cu,Numerics.fu]
      generalize Real.sin (θ z)^2=s at *
      --> s : ℝ;  a : Real.sin (Numerics.P 4.8182 (-0.165487) 94875e-6 (↑i * 2e-6)) ^ 2 - 4e-5 ≤ s
      --> b : s ≤ (|Real.sin (Numerics.P 4.8182 (-0.165487) 94875e-6 (↑i * 2e-6))| + 2e-5) ^ 2
      --> e : s ≤ (2 * z) ^ 2;  s0 : 0 ≤ s;  s1 : s ≤ 1
      --> this : max 0 (Real.sin (Numerics.P 4.8182 (-0.165487) 94875e-6 (↑i * 2e-6)) ^ 2 - 4e-5) ≤ s  ⊢ (long)
      generalize deriv θ z^2=D at *
      --> D : ℝ;  d : D ≤ (|Numerics.D 4.8182 (-0.165487) 94875e-6 (↑i * 2e-6)| + 2e-5) ^ 2  ⊢ (long)
      gcongr <;> linarith
    refine upper c fun z=>?_
    --> z : ℝ  ⊢ ev cu θ z + ev cu θ (30 - z) ≤ 1.2178
    rcases le_total z 15 with h|h
    --> h : z ≤ 15
    · exact K z h
    --> h : 15 ≤ z
    simpa [add_comm] using K (30-z) (by linarith)
  have := both (by linarith) (by linarith) lo up
  --> this : -(13 * 0.235465 + NI) ≤ quantity ∧ quantity ≤ 13 / 2 * 1.2178 - NI
  unfold Claim;/-> ⊢ -5.868575 ≤ quantity ∧ ¬5.1082 ≤ quantity -/ constructor <;> linarith
```
